# Positron affinity of BeLi₂H₂: bounds proved in Lean

## Problem

I want rigorous lower and upper bounds on the amount, in hartree, by which adding a positron reduces the lowest energy of the cluster BeLi₂H₂. The lowest energy is the infimum of the spectrum, whether or not the particles stay together. The nuclei are fixed. The Hamiltonian is the nonrelativistic Coulomb one for point charges, with no other interaction. Energies include the repulsion of the fixed nuclei. The Lean file below gives their positions in bohr, and the masses in electron masses. Any total spin is allowed: the file shares identical particles evenly among their spin projections, which loses no energy level.

## Result

The exact value is between 0 and 51.420001.

## The claim in Lean 4

```lean
import Mathlib

open MeasureTheory

abbrev Space := EuclideanSpace ℝ (Fin 3)

/-- `N` quantum particles: their masses, their potential energy, and a condition on their wave function. -/
structure Particles (N : ℕ) where
  mass : Fin N → ℝ
  potential : (Fin N → Space) → ℝ
  Allowed : ((Fin N → Space) → ℝ) → Prop

def Particles.IsState {N : ℕ} (S : Particles N) (ψ : (Fin N → Space) → ℝ) : Prop :=
  ContDiff ℝ (⊤ : ℕ∞) ψ ∧ HasCompactSupport ψ ∧ S.Allowed ψ ∧ ∫ x, ψ x ^ 2 = 1

noncomputable def kinetic {N : ℕ} (mass : Fin N → ℝ) (ψ : (Fin N → Space) → ℝ)
    (x : Fin N → Space) : ℝ :=
  ∑ i, ∑ k, fderiv ℝ ψ x (Pi.single i (EuclideanSpace.single k 1)) ^ 2 / (2 * mass i)

noncomputable def Particles.energy {N : ℕ} (S : Particles N) (ψ : (Fin N → Space) → ℝ) : ℝ :=
  ∫ x, (kinetic S.mass ψ x + S.potential x * ψ x ^ 2)

noncomputable def Particles.groundEnergy {N : ℕ} (S : Particles N) : ℝ :=
  sInf (S.energy '' {ψ | S.IsState ψ})

/-- The Pauli principle for electrons, of which the first `up` have spin up and the rest spin down. -/
def Pauli {N : ℕ} (up : ℕ) (ψ : (Fin N → Space) → ℝ) : Prop :=
  ∀ i j : Fin N, i ≠ j → (i.val < up ↔ j.val < up) → ∀ x, ψ (x ∘ Equiv.swap i j) = -ψ x

/-- The Coulomb energy of electrons at `x`, among nuclei given as (charge, position). -/
noncomputable def coulomb {N : ℕ} (nuclei : List (ℝ × Space)) (x : Fin N → Space) : ℝ :=
  ∑ i, ((∑ j ∈ Finset.Iio i, 1 / ‖x i - x j‖) - (nuclei.map fun n => n.1 / ‖x i - n.2‖).sum)

/-- The Coulomb repulsion of the nuclei, with each pair counted once. -/
noncomputable def nuclearRepulsion : List (ℝ × Space) → ℝ
  | [] => 0
  | n :: rest => (rest.map fun m => n.1 * m.1 / ‖n.2 - m.2‖).sum + nuclearRepulsion rest

/-- `N` electrons, `up` of them with spin up, among fixed nuclei. -/
noncomputable def molecule (N up : ℕ) (nuclei : List (ℝ × Space)) : Particles N where
  mass _ := 1
  potential x := coulomb nuclei x + nuclearRepulsion nuclei
  Allowed := Pauli up

/-- The same particles, with a further condition on their wave function. -/
def Particles.restrict {N : ℕ} (S : Particles N) (P : ((Fin N → Space) → ℝ) → Prop) : Particles N :=
  { S with Allowed := fun ψ => S.Allowed ψ ∧ P ψ }

/-- The same particles, with `V` added to their potential energy. -/
def Particles.perturb {N : ℕ} (S : Particles N) (V : (Fin N → Space) → ℝ) : Particles N :=
  { S with potential := fun x => S.potential x + V x }

/-- The energy levels, by the min-max principle. They are counted from 0, with multiplicity. -/
noncomputable def Particles.level {N : ℕ} (S : Particles N) (k : ℕ) : ℝ :=
  sInf {E | ∃ ψ : Fin (k + 1) → (Fin N → Space) → ℝ, ∀ c : Fin (k + 1) → ℝ, ∑ a, c a ^ 2 = 1 →
    S.IsState (∑ a, c a • ψ a) ∧ S.energy (∑ a, c a • ψ a) ≤ E}

noncomputable def mean {N : ℕ} (f ψ : (Fin N → Space) → ℝ) : ℝ :=
  ∫ x, f x * ψ x ^ 2

/-- The value of `A` in the ground state, or its least value if there are several: the lower limit of
`A ψ` as the energy of `ψ` tends to the lowest. -/
noncomputable def Particles.groundValue {N : ℕ} (S : Particles N) (A : ((Fin N → Space) → ℝ) → ℝ) : ℝ :=
  sSup {a | ∃ ε > 0, ∀ ψ, S.IsState ψ → S.energy ψ ≤ S.groundEnergy + ε → a ≤ A ψ}

/-- Moving point charges, among any fixed nuclei. Particles with the same label are identical and have
the same spin projection. They are bosons if that label is in `bosons`, and otherwise fermions. -/
noncomputable def moving (N : ℕ) (mass charge : Fin N → ℝ) (label : Fin N → ℕ) (bosons : List ℕ)
    (fixed : List (ℝ × Space)) : Particles N where
  mass := mass
  potential x := (∑ i, ((∑ j ∈ Finset.Iio i, charge i * charge j / ‖x i - x j‖) +
    (fixed.map fun n => charge i * n.1 / ‖x i - n.2‖).sum)) + nuclearRepulsion fixed
  Allowed ψ := ∀ i j, i ≠ j → label i = label j →
    ∀ x, ψ (x ∘ Equiv.swap i j) = if label i ∈ bosons then ψ x else -ψ x

noncomputable def nuclei : List (ℝ × Space) :=
  [(4, !₂[0, 0, -1.468]), (3, !₂[2.898, 0, 1.754]), (3, !₂[-2.898, 0, 1.754]),
   (1, !₂[2.465, 0, -2.326]), (1, !₂[-2.465, 0, -2.326])]

noncomputable def particles : Particles 13 :=
  moving 13
    (mass := ![1, 1, 1, 1, 1, 1, 1, 1, 1, 1, 1, 1, 1])
    (charge := ![-1, -1, -1, -1, -1, -1, -1, -1, -1, -1, -1, -1, 1])
    (label := ![0, 0, 0, 0, 0, 0, 1, 1, 1, 1, 1, 1, 2])
    (bosons := []) (fixed := nuclei)

noncomputable def quantity : ℝ :=
  (molecule 12 6 nuclei).groundEnergy - particles.groundEnergy

def Claim (bound : ℝ) : Prop :=
  bound ≤ quantity
```

No numerical facts are assumed, so `Facts` below is just `True`.

## Proof

Comments that start with `-->` or `/->` are Lean's own output: what is new in the first goal and its hypotheses before the next tactic, apart from very long entries. In them, … is a subterm that hasn't changed since that goal or hypothesis was last shown.

```lean
section
variable {K:Type} [Field K]
def ff (b r:K):K := 1/(1+b*r^2)
def gg (b r:K):K := b*r*(ff b r+ff b r^2)
end
def In (a b:ℚ) (r:ℝ) := 0≤a ∧ (a:ℝ)≤r ∧ (b<1024 → r≤b)
def gu (s a b:ℚ):ℚ := if b<1024 then s*b*(ff s a+ff s a^2) else if 0<a then 1/a else 2+2*s
lemma f0 {b r:ℝ} (h:0≤b): 0≤ff b r := by unfold ff; /-> ⊢ 0 ≤ 1 / (1 + b * r ^ 2) -/ positivity
lemma fle {s a:ℚ} {r:ℝ} (hs:0≤ s) (ha:0≤a) (h:a≤r): ff (s:ℝ) r ≤ (ff s a:ℚ) := by
 unfold ff; push_cast; /-> ⊢ 1 / (1 + ↑s * r ^ 2) ≤ 1 / (1 + ↑s * ↑a ^ 2) -/ gcongr
lemma gt' {s a r:ℝ} (hs:0≤ s) (ha:0<a) (h:a≤r): gg s r≤1/a := by
 have hr:=ha.trans_le h
 --> hr : 0 < r
 have:gg s r=(1-ff s r^2)/r := by unfold gg ff; field_simp; /-> ⊢ s * r ^ 2 * (1 + s * r ^ 2 + 1) = (1 + s * r ^ 2) ^ 2 - 1 -/ ring
 rw [this]; gcongr; /-> ⊢ 1 - ff s r ^ 2 ≤ 1 -/ nlinarith
lemma gle {s a b:ℚ} {r:ℝ} (hs:0≤ s) (h:In a b r): gg (s:ℝ) r≤gu s a b := by
 obtain ⟨ha,h,k⟩:=h
 --> ha : 0 ≤ a;  h : ↑a ≤ r;  k : b < 1024 → r ≤ ↑b
 have hr:0≤r:=le_trans (by positivity) h
 unfold gu; split_ifs with p q
 --> p : b < 1024  ⊢ gg (↑s) r ≤ ↑(s * b * (ff s a + ff s a ^ 2))
 · have:=k p; have:=hr.trans this
   --> this✝ : r ≤ ↑b;  this : 0 ≤ ↑b
   unfold gg ff; push_cast; /-> ⊢ ↑s * r * (1 / (1 + ↑s * r ^ 2) + (1 / (1 + ↑s * r ^ 2)) ^ 2) ≤ ↑s * ↑b * (1 / (1 + ↑s * ↑a ^ 2) + (1 / (1 + ↑s * ↑a ^ 2)) ^ 2) -/ gcongr
 --> p : ¬b < 1024;  q : 0 < a  ⊢ gg (↑s) r ≤ ↑(1 / a)
 · push_cast; /-> ⊢ gg (↑s) r ≤ 1 / ↑a -/ exact gt' (by positivity) (by positivity) h
 --> p : ¬b < 1024;  q : ¬0 < a  ⊢ gg (↑s) r ≤ ↑(2 + 2 * s)
 · have S:(0:ℝ)≤ s:=by positivity
   have A:ff (s:ℝ) r≤1:=by unfold ff; rw [div_le_one (by positivity)]; simp; /-> ⊢ 0 ≤ ↑s * r ^ 2 -/ positivity
   have B:s*r*ff (s:ℝ) r≤1+s:=by
    unfold ff; rw [mul_one_div,div_le_iff₀ (by positivity)]
    --> ⊢ ↑s * r ≤ (1 + ↑s) * (1 + ↑s * r ^ 2)
    nlinarith [sq_nonneg (s*r-1),mul_nonneg S (sq_nonneg r)]
   have:=f0 (r:=r) S
   --> this : 0 ≤ ff (↑s) r
   unfold gg; push_cast; /-> ⊢ ↑s * r * (ff (↑s) r + ff (↑s) r ^ 2) ≤ 2 + 2 * ↑s -/ nlinarith
lemma In.cut {a b r} (h:In a b r) (k:a≤b): In a ((a+b)/2) r ∨ In ((a+b)/2) b r := by
 rcases le_total r (((a+b)/2:ℚ):ℝ) with p|p
 --> p : r ≤ ↑((a + b) / 2)
 exacts [.inl ⟨h.1,h.2.1,fun _=>p⟩,.inr ⟨by linarith [h.1],p,h.2.2⟩]
lemma inn {r:ℝ} (h:0<r):In 0 1024 r:=by simp [In,h.le]
noncomputable def pp (r s:ℝ):ℝ := 4.416*(gg (21/2) r+gg (21/2) s)+0.541696*(3*(ff (21/2) r^2+ff (21/2) s^2)+66*(ff (21/2) r*ff (21/2) s))
def pu (a b c d:ℚ):ℚ := 4416/1000*(gu (21/2) a b+gu (21/2) c d)+541696/1000000*(3*(ff (21/2) a^2+ff (21/2) c^2)+66*(ff (21/2) a*ff (21/2) c))-(if b<1024 ∧ d<1024 then 12342/1000/(b+d) else 0)
def ck:ℕ→ℚ→ℚ→ℚ→ℚ→Bool
 | 0,_,_,_,_=>false
 | n+1,a,b,c,d=>decide (pu a b c d≤12.15) || (bif decide ((b-a)*(1+4*d)*(1+4*c) < (d-c)*(1+4*b)*(1+4*a)) then ck n c d a b else decide (a≤b) && ck n c d a ((a+b)/2) && ck n c d ((a+b)/2) b)
lemma cks (n):∀ a b c d r s,ck n a b c d=true→0<r→0<s→In a b r→In c d s→pp r s-12.342/(r+s)≤12.15:=by
 induction n with
 --> ⊢ ∀ (a b c d : ℚ) (r s : ℝ), ck 0 a b c d = true → …
 | zero=>simp [ck]
 | succ n ih=>
  --> ih : ∀ (a b c d : ℚ) (r s : ℝ), ck n a b c d = true → 0 < r → 0 < s → In a b r → In c d s → pp r s - 12.342 / (r + s) ≤ 12.15
  --> ⊢ ∀ (a b c d : ℚ) (r s : ℝ), ck (n + 1) a b c d = true → …
  intro a b c d r s h hr hs R S
  --> a b c d : ℚ;  r s : ℝ;  h : ck (n + 1) a b c d = true;  hr : 0 < r;  hs : 0 < s;  R : In a b r
  --> S : In c d s
  simp only [ck,Bool.or_eq_true,Bool.and_eq_true,decide_eq_true_eq] at h
  --> h : pu a b c d ≤ 12.15 ∨ (bif decide ((b - a) * (1 + 4 * d) * (1 + 4 * c) < (d - c) * (1 + 4 * b) * (1 + 4 * a)) then ck n c d a b else decide (a ≤ b) && ck n c d a ((a + b) / 2) && ck n c d ((a + b) / 2) b) = true
  rcases h with h|h
  --> h : pu a b c d ≤ 12.15
  · have z:(0:ℚ)≤21/2:=by norm_num
    have A:=fle z R.1 R.2.1; have B:=fle z S.1 S.2.1
    --> A : ff (↑(21 / 2)) r ≤ ↑(ff (21 / 2) a);  B : ff (↑(21 / 2)) s ≤ ↑(ff (21 / 2) c)
    have C:=gle z R; have D:=gle z S
    --> C : gg (↑(21 / 2)) r ≤ ↑(gu (21 / 2) a b);  D : gg (↑(21 / 2)) s ≤ ↑(gu (21 / 2) c d)
    have E:((if b<1024 ∧ d<1024 then 12342/1000/(b+d) else 0:ℚ):ℝ)≤12.342/(r+s):=by
     split_ifs with p
     --> p : b < 1024 ∧ d < 1024  ⊢ ↑(12342 / 1000 / (b + d)) ≤ 12.342 / (r + s)
     · push_cast; /-> ⊢ 12342 / 1000 / (↑b + ↑d) ≤ 12.342 / (r + s) -/ exact div_le_div₀ (by norm_num) (by norm_num) (by positivity) (add_le_add (R.2.2 p.1) (S.2.2 p.2))
     --> p : ¬(b < 1024 ∧ d < 1024)  ⊢ ↑0 ≤ 12.342 / (r + s)
     · push_cast; /-> ⊢ 0 ≤ 12.342 / (r + s) -/ positivity
    have H:=(Rat.cast_le (K:=ℝ)).2 h
    --> H : ↑(pu a b c d) ≤ ↑12.15
    unfold pu at H; push_cast at A B C D H
    --> A : ff (21 / 2) r ≤ ↑(ff (21 / 2) a);  B : ff (21 / 2) s ≤ ↑(ff (21 / 2) c)
    --> C : gg (21 / 2) r ≤ ↑(gu (21 / 2) a b);  D : gg (21 / 2) s ≤ ↑(gu (21 / 2) c d)
    --> H : 4416 / 1000 * (↑(gu (21 / 2) a b) + ↑(gu (21 / 2) c d)) + 541696 / 1000000 * (3 * (↑(ff (21 / 2) a) ^ 2 + ↑(ff (21 / 2) c) ^ 2) + 66 * (↑(ff (21 / 2) a) * ↑(ff (21 / 2) c))) - ↑(if b < 1024 ∧ d < 1024 then 12342 / 1000 / (b + d) else 0) ≤ 12.15
    have u:=@f0 (21/2) r (by norm_num); have v:=@f0 (21/2) s (by norm_num)
    --> u : 0 ≤ ff (21 / 2) r;  v : 0 ≤ ff (21 / 2) s
    unfold pp
    --> ⊢ 4.416 * (gg (21 / 2) r + gg (21 / 2) s) + 0.541696 * (3 * (ff (21 / 2) r ^ 2 + ff (21 / 2) s ^ 2) + 66 * (ff (21 / 2) r * ff (21 / 2) s)) - 12.342 / (r + s) ≤ 12.15
    linarith [pow_le_pow_left₀ u A 2,pow_le_pow_left₀ v B 2,mul_le_mul A B v (u.trans A)]
  --> h : (bif decide ((b - a) * (1 + 4 * d) * (1 + 4 * c) < (d - c) * (1 + 4 * b) * (1 + 4 * a)) then ck n c d a b else decide (a ≤ b) && ck n c d a ((a + b) / 2) && ck n c d ((a + b) / 2) b) = true
  · rw [add_comm r,show pp r s=pp s r by unfold pp; /-> ⊢ 4.416 * (gg (21 / 2) r + gg (21 / 2) s) + 0.541696 * (3 * (ff (21 / 2) r ^ 2 + ff (21 / 2) s ^ 2) + 66 * (ff (21 / 2) r * ff (21 / 2) s)) = 4.416 * (gg (21 / 2) s + gg (21 / 2) r) + 0.541696 * (3 * (ff (21 / 2) s ^ 2 + ff (21 / 2) r ^ 2) + 66 * (ff (21 / 2) s * ff (21 / 2) r)) -/ ring]
    --> ⊢ pp s r - 12.342 / (s + r) ≤ 12.15
    rw [Bool.cond_decide] at h
    --> h : (if (b - a) * (1 + 4 * d) * (1 + 4 * c) < (d - c) * (1 + 4 * b) * (1 + 4 * a) then ck n c d a b else …) = true
    split_ifs at h
    --> h✝ : (b - a) * (1 + 4 * d) * (1 + 4 * c) < (d - c) * (1 + 4 * b) * (1 + 4 * a)
    --> h : ck n c d a b = true
    · exact ih _ _ _ _ _ _ h hs hr S R
    --> h✝ : ¬(b - a) * (1 + 4 * d) * (1 + 4 * c) < (d - c) * (1 + 4 * b) * (1 + 4 * a)
    --> h : (decide (a ≤ b) && ck n c d a ((a + b) / 2) && ck n c d ((a + b) / 2) b) = true
    simp only [Bool.and_eq_true,decide_eq_true_eq] at h
    --> h : (a ≤ b ∧ ck n c d a ((a + b) / 2) = true) ∧ ck n c d ((a + b) / 2) b = true
    obtain ⟨⟨k,h⟩,l⟩:=h
    --> l : ck n c d ((a + b) / 2) b = true;  k : a ≤ b;  h : ck n c d a ((a + b) / 2) = true
    rcases R.cut k with p|p
    --> p : In a ((a + b) / 2) r
    exacts [ih _ _ _ _ _ _ h hs hr S p,ih _ _ _ _ _ _ l hs hr S p]
set_option Elab.async false
lemma ck1 {n a b c d} (h:ck n c d a b=true) (p:(b-a)*(1+4*d)*(1+4*c) < (d-c)*(1+4*b)*(1+4*a)):ck (n+1) a b c d=true:=by simp [ck,h,p]
lemma ck2 {n a b c d m} (h:ck n c d a m=true) (k:ck n c d m b=true) (p:¬((b-a)*(1+4*d)*(1+4*c) < (d-c)*(1+4*b)*(1+4*a)) ∧ a≤b ∧ (a+b)/2=m):ck (n+1) a b c d=true:=by simp [ck,h,k,p.1,p.2.1,p.2.2]
lemma w0:ck 125 (0) (1/4) (0) (1/8)=true:=by decide +kernel
lemma w1:ck 124 (1/8) (1/4) (0) (1/8)=true:=by decide +kernel
lemma w2:ck 123 (1/8) (1/4) (1/8) (3/16)=true:=by decide +kernel
lemma w3:ck 122 (3/16) (1/4) (1/8) (3/16)=true:=by decide +kernel
lemma w4:ck 120 (3/16) (7/32) (3/16) (7/32)=true:=by decide +kernel
lemma w5:ck 119 (7/32) (1/4) (3/16) (13/64)=true:=by decide +kernel
lemma w6:ck 118 (13/64) (7/32) (7/32) (15/64)=true:=by decide +kernel
lemma w7:ck 118 (13/64) (7/32) (15/64) (1/4)=true:=by decide +kernel
lemma w8:ck 119 (7/32) (1/4) (13/64) (7/32)=true:=ck2 w6 w7 (by decide +kernel)
lemma w9:ck 120 (3/16) (7/32) (7/32) (1/4)=true:=ck2 w5 w8 (by decide +kernel)
lemma w10:ck 121 (3/16) (1/4) (3/16) (7/32)=true:=ck2 w4 w9 (by decide +kernel)
lemma w11:ck 118 (7/32) (1/4) (3/16) (13/64)=true:=by decide +kernel
lemma w12:ck 117 (13/64) (7/32) (7/32) (15/64)=true:=by decide +kernel
lemma w13:ck 117 (13/64) (7/32) (15/64) (1/4)=true:=by decide +kernel
lemma w14:ck 118 (7/32) (1/4) (13/64) (7/32)=true:=ck2 w12 w13 (by decide +kernel)
lemma w15:ck 119 (3/16) (7/32) (7/32) (1/4)=true:=ck2 w11 w14 (by decide +kernel)
lemma w16:ck 120 (7/32) (1/4) (3/16) (7/32)=true:=ck1 w15 (by decide +kernel)

-- Left out here: 30 repetitive declarations (w17, w18, w19, …, w46).
lemma w47:ck 125 (0) (1/4) (1/8) (1/4)=true:=ck2 w1 w46 (by decide +kernel)
lemma w48:ck 126 (0) (1/4) (0) (1/4)=true:=ck2 w0 w47 (by decide +kernel)

-- Left out here: 131 repetitive declarations (w49, w50, w51, …, w179).
lemma w180:ck 126 (1/4) (1/2) (0) (1/4)=true:=ck1 w179 (by decide +kernel)

-- Left out here: 58 repetitive declarations (w181, w182, w183, …, w238).
lemma w239:ck 127 (1/2) (1) (0) (1/4)=true:=by decide +kernel
lemma w240:ck 127 (1/2) (1) (1/4) (1/2)=true:=by decide +kernel
lemma w241:ck 128 (0) (1/2) (1/2) (1)=true:=ck2 w239 w240 (by decide +kernel)
lemma w242:ck 129 (0) (1) (0) (1/2)=true:=ck2 w238 w241 (by decide +kernel)
lemma w243:ck 126 (1/2) (1) (0) (1/4)=true:=by decide +kernel
lemma w244:ck 126 (1/2) (1) (1/4) (1/2)=true:=by decide +kernel
lemma w245:ck 127 (0) (1/2) (1/2) (1)=true:=ck2 w243 w244 (by decide +kernel)
lemma w246:ck 128 (1/2) (1) (0) (1/2)=true:=ck1 w245 (by decide +kernel)
lemma w247:ck 128 (1/2) (1) (1/2) (1)=true:=by decide +kernel
lemma w248:ck 129 (0) (1) (1/2) (1)=true:=ck2 w246 w247 (by decide +kernel)
lemma w249:ck 130 (0) (1) (0) (1)=true:=ck2 w242 w248 (by decide +kernel)
lemma w250:ck 130 (0) (1) (1) (2)=true:=by decide +kernel
lemma w251:ck 131 (0) (2) (0) (1)=true:=ck2 w249 w250 (by decide +kernel)
lemma w252:ck 131 (0) (2) (1) (2)=true:=by decide +kernel
lemma w253:ck 132 (0) (2) (0) (2)=true:=ck2 w251 w252 (by decide +kernel)
lemma w254:ck 132 (0) (2) (2) (4)=true:=by decide +kernel
lemma w255:ck 133 (0) (4) (0) (2)=true:=ck2 w253 w254 (by decide +kernel)
lemma w256:ck 133 (0) (4) (2) (4)=true:=by decide +kernel
lemma w257:ck 134 (0) (4) (0) (4)=true:=ck2 w255 w256 (by decide +kernel)
lemma w258:ck 134 (0) (4) (4) (8)=true:=by decide +kernel
lemma w259:ck 135 (0) (8) (0) (4)=true:=ck2 w257 w258 (by decide +kernel)
lemma w260:ck 135 (0) (8) (4) (8)=true:=by decide +kernel
lemma w261:ck 136 (0) (8) (0) (8)=true:=ck2 w259 w260 (by decide +kernel)
lemma w262:ck 136 (0) (8) (8) (16)=true:=by decide +kernel
lemma w263:ck 137 (0) (16) (0) (8)=true:=ck2 w261 w262 (by decide +kernel)
lemma w264:ck 137 (0) (16) (8) (16)=true:=by decide +kernel
lemma w265:ck 138 (0) (16) (0) (16)=true:=ck2 w263 w264 (by decide +kernel)
lemma w266:ck 138 (0) (16) (16) (32)=true:=by decide +kernel
lemma w267:ck 139 (0) (32) (0) (16)=true:=ck2 w265 w266 (by decide +kernel)
lemma w268:ck 139 (0) (32) (16) (32)=true:=by decide +kernel
lemma w269:ck 140 (0) (32) (0) (32)=true:=ck2 w267 w268 (by decide +kernel)
lemma w270:ck 137 (32) (64) (0) (8)=true:=by decide +kernel
lemma w271:ck 137 (32) (64) (8) (16)=true:=by decide +kernel
lemma w272:ck 138 (0) (16) (32) (64)=true:=ck2 w270 w271 (by decide +kernel)
lemma w273:ck 139 (32) (64) (0) (16)=true:=ck1 w272 (by decide +kernel)

-- Left out here: 29 repetitive declarations (w274, w275, w276, …, w302).
lemma pair {r s:ℝ} (h:0<r) (k:0<s):pp r s-12.342/(r+s)≤12.15:=
 cks 150 0 1024 0 1024 r s w302 h k (inn h) (inn k)
def ZZ:Fin 5→ℚ:=![544/100,408/100,408/100,136/100,136/100]
def BB:Fin 5→ℚ:=![361/1000,7,7,111,111]
def DD:Fin 5→Fin 5→ℚ:=![![0,4.333,4.333,2.61,2.61],![4.333,0,5.796,4.102,6.738],![4.333,5.796,0,6.738,4.102],![2.61,4.102,6.738,0,4.93],![2.61,6.738,4.102,4.93,0]]
def lo (k j:Fin 5) (a b:ℚ):=if b<1024 then max a (DD k j-b) else a
def gn (k j:Fin 5) (a b:ℚ):=if j=k then gu (BB j) a b else gu (BB j) (lo k j a b) 1024
def cn (k:Fin 5):ℕ→ℚ→ℚ→Bool
 | 0,_,_=>false
 | n+1,a,b=>decide (∑j,ZZ j*gn k j a b+(∑j,ZZ j*ff (BB j) (lo k j a b))^2/2≤18.68) || (decide (a≤b) && cn k n a ((a+b)/2) && cn k n ((a+b)/2) b)
lemma Z0:∀j,0≤ZZ j:=by decide +kernel
lemma B0:∀j,0≤BB j:=by decide +kernel
lemma nuc (r:Fin 5→ℝ) (h:∀j,0<r j) (d:∀k j,DD k j≤r k+r j):∑j,ZZ j*gg (BB j:ℝ) (r j)+(∑j,ZZ j*ff (BB j:ℝ) (r j))^2/2≤18.68:=by
 obtain ⟨k,hk⟩:=Finite.exists_min r
 --> k : Fin 5;  hk : ∀ (x : Fin 5), r k ≤ r x
 have H:=(by decide +kernel:∀k,cn k 40 0 1024=true) k
 --> H : cn k 40 0 1024 = true
 have R:=inn (h k)
 --> R : In 0 1024 (r k)
 generalize (40:ℕ)=n, (0:ℚ)=a, (1024:ℚ)=b at H R
 --> n : ℕ;  a b : ℚ;  H : cn k n a b = true;  R : In a b (r k)
 induction n generalizing a b with
 --> H : cn k 0 a b = true
 | zero=>simp [cn] at H
 | succ n ih=>
  --> ih : ∀ (a b : ℚ), cn k n a b = true → In a b (r k) → ∑ j, ↑(ZZ j) * gg (↑(BB j)) (r j) + (∑ j, ↑(ZZ j) * ff (↑(BB j)) (r j)) ^ 2 / 2 ≤ 18.68
  --> H : cn k (n + 1) a b = true
  simp only [cn,Bool.or_eq_true,Bool.and_eq_true,decide_eq_true_eq] at H
  --> H : ∑ j, ZZ j * gn k j a b + (∑ j, ZZ j * ff (BB j) (lo k j a b)) ^ 2 / 2 ≤ 18.68 ∨ (a ≤ b ∧ cn k n a ((a + b) / 2) = true) ∧ cn k n ((a + b) / 2) b = true
  rcases H with H|⟨⟨u,v⟩,w⟩
  --> H : ∑ j, ZZ j * gn k j a b + (∑ j, ZZ j * ff (BB j) (lo k j a b)) ^ 2 / 2 ≤ 18.68
  · have L j:In (lo k j a b) 1024 (r j):=by
     unfold lo; split_ifs with p
     --> p : b < 1024  ⊢ In (max a (DD k j - b)) 1024 (r j)
     · refine ⟨le_max_of_le_left R.1,?_,by simp⟩
       --> ⊢ ↑(max a (DD k j - b)) ≤ r j
       push_cast; /-> ⊢ max (↑a) (↑(DD k j) - ↑b) ≤ r j -/ exact max_le (R.2.1.trans (hk j)) (by linarith [d k j,R.2.2 p])
     --> p : ¬b < 1024  ⊢ In a 1024 (r j)
     · exact ⟨R.1,R.2.1.trans (hk j),by simp⟩
    have H:=(Rat.cast_le (K:=ℝ)).2 H
    --> H : ↑(∑ j, ZZ j * gn k j a b + (∑ j, ZZ j * ff (BB j) (lo k j a b)) ^ 2 / 2) ≤ ↑18.68
    push_cast at H
    --> H : ∑ x, ↑(ZZ x) * ↑(gn k x a b) + (∑ x, ↑(ZZ x) * ↑(ff (BB x) (lo k x a b))) ^ 2 / 2 ≤ 18.68
    have z j:(0:ℝ)≤ZZ j:=mod_cast Z0 j
    refine le_trans (add_le_add (Finset.sum_le_sum fun j _=>mul_le_mul_of_nonneg_left ?_ (z j)) ?_) H
    --> j : Fin 5;  x✝ : j ∈ Finset.univ  ⊢ gg (↑(BB j)) (r j) ≤ ↑(gn k j a b)
    · unfold gn; split_ifs with p
      --> p : j = k  ⊢ gg (↑(BB j)) (r j) ≤ ↑(gu (BB j) a b)
      exacts [gle (B0 j) (p ▸ R),gle (B0 j) (L j)]
    --> ⊢ (∑ j, ↑(ZZ j) * ff (↑(BB j)) (r j)) ^ 2 / 2 ≤ (∑ x, ↑(ZZ x) * ↑(ff (BB x) (lo k x a b))) ^ 2 / 2
    · gcongr ?_/2
      --> ⊢ (∑ j, ↑(ZZ j) * ff (↑(BB j)) (r j)) ^ 2 ≤ (∑ x, ↑(ZZ x) * ↑(ff (BB x) (lo k x a b))) ^ 2
      exact pow_le_pow_left₀ (Finset.sum_nonneg fun j _=>mul_nonneg (z j) (f0 (mod_cast B0 j))) (Finset.sum_le_sum fun j _=>mul_le_mul_of_nonneg_left (fle (B0 j) (L j).1 (L j).2.1) (z j)) 2
  --> w : cn k n ((a + b) / 2) b = true;  u : a ≤ b;  v : cn k n a ((a + b) / 2) = true
  · rcases R.cut u with p|p
    --> p : In a ((a + b) / 2) (r k)
    exacts [ih _ _ v p,ih _ _ w p]
noncomputable section
open Filter Topology
abbrev X (N:ℕ):=Fin N→Space
structure Te {E:Type} [NormedAddCommGroup E] [NormedSpace ℝ E] (ψ:E→ℝ):Prop where
 s:ContDiff ℝ (⊤:ℕ∞) ψ
 c:HasCompactSupport ψ
section
variable {E:Type} [NormedAddCommGroup E] [NormedSpace ℝ E] [MeasureSpace E] [BorelSpace E] [FiniteDimensional ℝ E] [(volume:Measure E).IsAddHaarMeasure] {ψ:E→ℝ}
lemma Te.d (h:Te ψ) (x):HasFDerivAt ψ (fderiv ℝ ψ x) x:=(h.s.differentiable (by simp) x).hasFDerivAt
lemma Te.dc (h:Te ψ) (v):Continuous fun x=>fderiv ℝ ψ x v:=(h.s.continuous_fderiv (by simp)).clm_apply continuous_const
lemma Te.i1 (h:Te ψ) {W:E→ℝ} (w:Continuous W):Integrable fun x=>W x*ψ x:=(w.mul h.s.continuous).integrable_of_hasCompactSupport h.c.mul_left
lemma Te.i (h:Te ψ) {W:E→ℝ} (w:Continuous W):Integrable fun x=>W x*ψ x^2:=by
 simpa [sq,mul_assoc] using h.i1 (w.mul h.s.continuous)
lemma Te.k (h:Te ψ) (v):Integrable fun x=>fderiv ℝ ψ x v^2/2:=by
 simp only [sq]
 --> ⊢ Integrable (fun x => (fderiv ℝ ψ x) v * (fderiv ℝ ψ x) v / 2) volume
 exact (((h.dc v).mul (h.dc v)).integrable_of_hasCompactSupport (h.c.fderiv_apply ℝ v).mul_left).div_const 2
lemma Te.ibp (h:Te ψ) (v) {F G:E→ℝ} (f:Continuous F) (g:Continuous G) (d:∀x,HasLineDerivAt ℝ F (G x) x v):∫x,(G x-F x^2)/2*ψ x^2≤∫x,fderiv ℝ ψ x v^2/2:=by
 have c:=h.dc v
 --> c : Continuous[PseudoMetricSpace.toUniformSpace.toTopologicalSpace, _] fun x => (fderiv ℝ ψ x) v
 have I:Integrable fun x=>F x*(2*ψ x*fderiv ℝ ψ x v):=
  (h.i1 (W:=fun x=>2*F x*fderiv ℝ ψ x v) ((continuous_const.mul f).mul c)).congr (.of_forall fun x=>by ring)
 have A:=integral_bilinear_hasLineDerivAt_right_eq_neg_left_of_integrable (μ:=volume) (B:=ContinuousLinearMap.mul ℝ ℝ) (f:=F) (f':=G) (g:=fun x=>ψ x^2) (g':=fun x=>2*ψ x*fderiv ℝ ψ x v) (v:=v) (h.i g) I (h.i f) (fun x _=>d x) (fun x _=>by simpa using ((h.d x).pow 2).hasLineDerivAt v)
 --> A : ∫ (x : E), ((ContinuousLinearMap.mul ℝ ℝ) (F x)) (2 * ψ x * (fderiv ℝ ψ x) v) = -∫ (x : E), ((ContinuousLinearMap.mul ℝ ℝ) (G x)) (ψ x ^ 2)
 have J:=((h.i g).fun_add I).div_const 2
 --> J : Integrable (fun x => (G x * ψ x ^ 2 + F x * (2 * ψ x * (fderiv ℝ ψ x) v)) / 2) volume
 have B:=integral_mono (h.i (W:=fun x=>(G x-F x^2)/2) (by fun_prop)) ((h.k v).fun_add J) (fun x=>by dsimp; /-> x : E  ⊢ (G x - F x ^ 2) / 2 * ψ x ^ 2 ≤ (fderiv ℝ ψ x) v ^ 2 / 2 + (G x * ψ x ^ 2 + F x * (2 * ψ x * (fderiv ℝ ψ x) v)) / 2 -/ nlinarith [sq_nonneg (fderiv ℝ ψ x v+F x*ψ x)])
 --> B : ∫ (x : E), (G x - F x ^ 2) / 2 * ψ x ^ 2 ≤ ∫ (x : E), (fderiv ℝ ψ x) v ^ 2 / 2 + (G x * ψ x ^ 2 + F x * (2 * ψ x * (fderiv ℝ ψ x) v)) / 2
 rw [integral_add (h.k v) J,integral_div 2 (fun x=>_+_),integral_add (h.i g) I] at B
 --> B : … ≤ (∫ (a : E), (fderiv ℝ ψ a) v ^ 2 / 2) + ((∫ (a : E), G a * ψ a ^ 2) + ∫ (a : E), F a * (2 * ψ a * (fderiv ℝ ψ a) v)) / 2
 simp only [ContinuousLinearMap.mul_apply'] at A
 --> A : ∫ (x : E), F x * (2 * ψ x * (fderiv ℝ ψ x) v) = -∫ (x : E), G x * ψ x ^ 2
 linarith
lemma fatou {f:ℕ→E→ℝ} {g:E→ℝ} {C:ℝ} (i:∀n,Integrable (f n)) (p:∀n x,0≤f n x) (t:∀ᵐx,Tendsto (f · x) atTop (𝓝 (g x))) (b:∀n,∫x,f n x≤C):Integrable g ∧ ∫x,g x≤C := …  -- left out, as it's much like another proof
lemma Te.mul (h:Te ψ) (a:ℝ):Te fun x=>a*ψ x:=⟨contDiff_const.mul h.s,h.c.mul_left⟩
lemma Te.nrm (h:Te ψ) {y} (n:ψ y≠0):∃a:ℝ,a^2*∫x,ψ x^2=1:=by
 have p:0<∫x,ψ x^2:=integral_pos_of_integrable_nonneg_nonzero (μ:=volume) (x:=y) (h.s.continuous.pow 2) (by simpa [sq] using h.i1 h.s.continuous) (fun x=>sq_nonneg _) (by simpa)
 exact ⟨√(∫x,ψ x^2)⁻¹,by rw [Real.sq_sqrt (by positivity)]; /-> ⊢ (∫ (x : E), ψ x ^ 2)⁻¹ * ∫ (x : E), ψ x ^ 2 = 1 -/ field_simp⟩
lemma Te.dil (h:Te ψ) {s:ℝ} (p:0<s):∃(a:ℝ) (φ:E→ℝ),(∀x,φ x=a*ψ (s•x)) ∧ Te φ ∧ (∀x v,fderiv ℝ φ x v=a*s*fderiv ℝ ψ (s•x) v) ∧ ∀W:E→ℝ,∫x,a^2*W (s•x)=∫x,W x:=by
 refine ⟨√(s^Module.finrank ℝ E),_,fun _=>rfl,Te.mul ⟨h.s.comp (contDiff_const_smul s),h.c.comp_smul p.ne'⟩ _,fun x v=>?_,fun W=>?_⟩
 --> x v : E
 --> ⊢ (fderiv ℝ (fun x => √(s ^ Module.finrank ℝ E) * ψ (s • x)) x) v = √(s ^ Module.finrank ℝ E) * s * (fderiv ℝ ψ (s • x)) v
 · erw [(((h.d (s•x)).comp x ((hasFDerivAt_id x).const_smul s)).const_mul _).fderiv]
   --> ⊢ (√(s ^ Module.finrank ℝ E) • fderiv ℝ ψ (s • x) ∘SL (s • ContinuousLinearMap.id ℝ E)) v = …
   simp [mul_assoc]
 --> W : E → ℝ  ⊢ ∫ (x : E), √(s ^ Module.finrank ℝ E) ^ 2 * W (s • x) = ∫ (x : E), W x
 · rw [integral_const_mul,Measure.integral_comp_smul_of_nonneg volume W s (hR:=p.le),Real.sq_sqrt (by positivity),smul_eq_mul]; /-> ⊢ s ^ Module.finrank ℝ E * ((s ^ Module.finrank ℝ E)⁻¹ * ∫ (x : E), W x) = ∫ (x : E), W x -/ field_simp
end
variable {N:ℕ}
instance: (volume:Measure (X N)).IsAddHaarMeasure:=Measure.pi.isAddHaarMeasure _
def ee (i:Fin N) (k:Fin 3):X N:=Pi.single i (EuclideanSpace.single k 1)
def KK (ψ:X N→ℝ) (i:Fin N) (x:X N):=∑k,fderiv ℝ ψ x (ee i k)^2/2
lemma Te.K {ψ:X N→ℝ} (h:Te ψ) (i):Integrable (KK ψ i):=integrable_finset_sum _ fun _ _=>h.k _
structure Ce (i:Fin N) (c:X N→Space):Prop where
 co:Continuous c
 sh:∀x (t:ℝ) k,c (x+t•ee i k)=c x+t•EuclideanSpace.single k 1
 ne:∀ᵐx,c x≠0
lemma ce1 (i:Fin N) (p):Ce i fun x=>x i-p:=⟨by fun_prop,by intros; simp [ee]; abel,by
 --> ⊢ ∀ᵐ (x : X N), x i - p ≠ 0
 simp only [sub_ne_zero]; /-> ⊢ ∀ᵐ (x : X N), x i ≠ p -/ exact Measure.ae_eval_ne (fun _:Fin N=>(volume:Measure Space)) i p⟩
lemma ce2 {i j:Fin N} (h:j≠i):Ce i fun x=>x i-x j:=⟨by fun_prop,by intros; simp [ee,h]; abel,by
 --> ⊢ ∀ᵐ (x : X N), x i - x j ≠ 0
 let L:X N→ₗ[ℝ]Space:=LinearMap.proj (R:=ℝ) (φ:=fun _:Fin N=>Space) i-LinearMap.proj (R:=ℝ) (φ:=fun _:Fin N=>Space) j
 have:=Measure.addHaar_submodule volume L.ker (fun e=>by
  --> e : L.ker = ⊤  ⊢ False
  have:ee i 0∈L.ker:=by simp [e]
  simp [L,ee,h] at this)
 --> this : volume ↑L.ker = 0
 exact measure_eq_zero_iff_ae_notMem.1 this⟩
def ro (d:ℝ) (y:Space):=√(‖y‖^2+d)
lemma ro0 {d} (h:0<d) (y):0<ro d y:=by unfold ro; positivity
lemma ro1 {d} (h:0<d) (y):‖y‖≤ro d y:=Real.le_sqrt_of_sq_le (by linarith)
def hh (b r:ℝ):=(r+b*r^3)⁻¹
def jj (b r:ℝ):=(1+3*b*r^2)/((r+b*r^3)^2*r)
lemma der {b d:ℝ} (hb:0≤b) (hd:0<d) (y:Space) (k):HasDerivAt (fun t:ℝ=>hh b (ro d (y+t•EuclideanSpace.single k 1))*(y k+t)) (hh b (ro d y)-jj b (ro d y)*y k^2) 0:=by
 have p:=ro0 hd y
 --> p : 0 < ro d y
 have A:HasDerivAt (fun t:ℝ=>ro d (y+t•EuclideanSpace.single k 1)) (y k/ro d y) 0:=by
  refine (((((hasDerivAt_id (0:ℝ)).smul_const (EuclideanSpace.single k (1:ℝ))).const_add y).norm_sq.add_const d).sqrt (by positivity)).congr_deriv ?_
  --> ⊢ 2 * inner ℝ (y + id 0 • EuclideanSpace.single k 1) (1 • EuclideanSpace.single k 1) / (2 * √(‖y + id 0 • EuclideanSpace.single k 1‖ ^ 2 + d)) = y.ofLp k / ro d y
  simp [ro,EuclideanSpace.inner_single_right]; /-> ⊢ 2 * y.ofLp k / (2 * √(‖y‖ ^ 2 + d)) = y.ofLp k / √(‖y‖ ^ 2 + d) -/ field_simp
 refine (((A.fun_add ((A.fun_pow 3).const_mul b)).fun_inv (by simp; positivity)).fun_mul ((hasDerivAt_id (0:ℝ)).const_add (y k))).congr_deriv ?_
 --> ⊢ -(y.ofLp k / ro d y + b * (↑3 * ro d (y + 0 • EuclideanSpace.single k 1) ^ (3 - 1) * (y.ofLp k / ro d y))) / (ro d (y + 0 • EuclideanSpace.single k 1) + b * ro d (y + 0 • EuclideanSpace.single k 1) ^ 3) ^ 2 * (y.ofLp k + id 0) + (ro d (y + 0 • EuclideanSpace.single k 1) + b * ro d (y + 0 • EuclideanSpace.single k 1) ^ 3)⁻¹ * 1 = hh b (ro d y) - jj b (ro d y) * y.ofLp k ^ 2
 simp [hh,jj]; field_simp; /-> ⊢ y.ofLp k ^ 2 * (-(b * 3 * ro d y ^ 2) + -1) + ro d y ^ 2 * (1 + b * ro d y ^ 2) = ro d y ^ 2 * (1 + b * ro d y ^ 2) - y.ofLp k ^ 2 * (1 + b * 3 * ro d y ^ 2) -/ ring
lemma ns (y:Space):∑k,y k^2=‖y‖^2:=by simp [EuclideanSpace.norm_sq_eq]
lemma master {n} {ψ W:X N→ℝ} (h:Te ψ) {i} {c:Fin n→X N→Space} (C:∀j,Ce i (c j)) (z b:Fin n→ℝ) (hz:∀j,0≤z j) (hb:∀j,0≤b j) (I:Integrable fun x=>W x*ψ x^2)
 (w:∀ᵐx,∀r:Fin n→ℝ,(∀j,0<r j)→(∀j,‖c j x‖≤r j)→∑j,z j*gg (b j) (r j)+(∑j,z j*ff (b j) (r j))^2/2≤W x):
 Integrable (fun x=>(∑j,z j/‖c j x‖)*ψ x^2) ∧ ∫x,(∑j,z j/‖c j x‖)*ψ x^2≤(∫x,KK ψ i x)+∫x,W x*ψ x^2:=by
 have cc j:=(C j).co
 --> cc : ∀ (j : Fin n), Continuous (c j)
 have rc d j:Continuous fun x=>ro d (c j x):=by unfold ro; /-> ⊢ Continuous fun x => √(‖c j x‖ ^ 2 + d) -/ fun_prop
 have J d (p:0<d):=h.i (W:=fun x=>∑j,z j/ro d (c j x)) (continuous_finset_sum _ fun j _=>continuous_const.div (rc d j) fun x=>(ro0 p _).ne')
 --> J : ∀ (d : ℝ), 0 < d → Integrable (fun x => (∑ j, z j / ro d (c j x)) * ψ x ^ 2) volume
 refine fatou (fun m=>J (1/(m+1)) (by positivity)) (fun m x=>mul_nonneg (Finset.sum_nonneg fun j _=>div_nonneg (hz j) (Real.sqrt_nonneg _)) (sq_nonneg _)) ?_ fun m=>?_
 --> ⊢ ∀ᵐ (x : X N), Tendsto (fun x_1 => (∑ j, z j / ro (1 / (↑x_1 + 1)) (c j x)) * ψ x ^ 2) atTop (𝓝 ((∑ j, z j / ‖c j x‖) * ψ x ^ 2))
 · filter_upwards [ae_all_iff.2 fun j=>(C j).ne] with x hx
   --> x : X N;  hx : ∀ (i : Fin n), c i x ≠ 0
   refine (tendsto_finset_sum _ fun j _=>tendsto_const_nhds.div ?_ (norm_ne_zero_iff.2 (hx j))).mul_const _
   --> j : Fin n;  x✝ : j ∈ Finset.univ
   --> ⊢ Tendsto (fun x_1 => ro (1 / (↑x_1 + 1)) (c j x)) atTop (𝓝 ‖c j x‖)
   have H:=(tendsto_one_div_add_atTop_nhds_zero_nat.const_add (‖c j x‖^2)).sqrt
   --> H : Tendsto (fun x_1 => √(‖c j x‖ ^ 2 + 1 / (↑x_1 + 1))) atTop (𝓝 √(‖c j x‖ ^ 2 + 0))
   rw [add_zero,Real.sqrt_sq (norm_nonneg _)] at H; /-> H : Tendsto (fun x_1 => √(‖c j x‖ ^ 2 + 1 / (↑x_1 + 1))) atTop (𝓝 ‖c j x‖) -/ exact H
 --> m : ℕ  ⊢ ∫ (x : X N), (∑ j, z j / ro (1 / (↑m + 1)) (c j x)) * ψ x ^ 2 ≤ …
 have p:(0:ℝ)<1/(m+1):=by positivity
 generalize (1:ℝ)/(m+1)=d at p ⊢
 --> d : ℝ;  p : 0 < d
 --> ⊢ ∫ (x : X N), (∑ j, z j / ro d (c j x)) * ψ x ^ 2 ≤ (∫ (x : X N), KK ψ i x) + ∫ (x : X N), W x * ψ x ^ 2
 have c1 j:Continuous fun x=>hh (b j) (ro d (c j x)):=Continuous.inv₀ (by unfold ro; fun_prop) fun x=>by have:=ro0 p (c j x); have:=hb j; /-> j : Fin n;  x : X N;  this✝ : 0 < ro d (c j x);  this : 0 ≤ b j  ⊢ ro d (c j x) + b j * ro d (c j x) ^ 3 ≠ 0 -/ positivity
 have c2 j:Continuous fun x=>jj (b j) (ro d (c j x)):=Continuous.div₀ (by unfold ro; fun_prop) (by unfold ro; fun_prop) fun x=>by have:=ro0 p (c j x); have:=hb j; /-> j : Fin n;  x : X N;  this✝ : 0 < ro d (c j x);  this : 0 ≤ b j  ⊢ (ro d (c j x) + b j * ro d (c j x) ^ 3) ^ 2 * ro d (c j x) ≠ 0 -/ positivity
 let F (k:Fin 3) x:=∑j,z j*(hh (b j) (ro d (c j x))*c j x k)
 let G (k:Fin 3) x:=∑j,z j*(hh (b j) (ro d (c j x))-jj (b j) (ro d (c j x))*c j x k^2)
 have f k:Continuous (F k):=continuous_finset_sum _ fun j _=>continuous_const.mul ((c1 j).mul (by fun_prop))
 have g k:Continuous (G k):=continuous_finset_sum _ fun j _=>continuous_const.mul ((c1 j).sub ((c2 j).mul (by fun_prop)))
 have A k:=h.ibp (ee i k) (f k) (g k) fun x=>HasDerivAt.fun_sum fun j _=>by
  --> k : Fin 3;  x : X N;  j : Fin n;  x✝ : j ∈ Finset.univ
  --> ⊢ HasDerivAt (fun t => z j * (hh (b j) (ro d (c j (x + t • ee i k))) * (c j (x + t • ee i k)).ofLp k)) (z j * (hh (b j) (ro d (c j x)) - jj (b j) (ro d (c j x)) * (c j x).ofLp k ^ 2)) 0
  simpa [(C j).sh] using (der (hb j) p (c j x) k).const_mul (z j)
 --> A : ∀ (k : Fin 3), ∫ (x : X N), (G k x - F k x ^ 2) / 2 * ψ x ^ 2 ≤ ∫ (x : X N), (fderiv ℝ ψ x) (ee i k) ^ 2 / 2
 have L k:=h.i (W:=fun x=>(G k x-F k x^2)/2) (((g k).sub ((f k).pow 2)).div_const 2)
 --> L : ∀ (k : Fin 3), Integrable (fun x => (G k x - F k x ^ 2) / 2 * ψ x ^ 2) volume
 have B:=Finset.sum_le_sum (s:=.univ) fun k _=>A k
 --> B : ∑ i, ∫ (x : X N), (G i x - F i x ^ 2) / 2 * ψ x ^ 2 ≤ ∑ i_1, ∫ (x : X N), (fderiv ℝ ψ x) (ee i i_1) ^ 2 / 2
 rw [←integral_finset_sum _ fun k _=>L k,←integral_finset_sum _ fun k _=>h.k _] at B
 --> B : ∫ (a : X N), ∑ i, (G i a - F i a ^ 2) / 2 * ψ a ^ 2 ≤ ∫ (a : X N), ∑ i_1, (fderiv ℝ ψ a) (ee i i_1) ^ 2 / 2
 have M:=integrable_finset_sum .univ fun k _=>L k
 --> M : Integrable (fun a => ∑ i, (G i a - F i a ^ 2) / 2 * ψ a ^ 2) volume
 refine le_trans ?_ (add_le_add B le_rfl)
 --> ⊢ … ≤ (∫ (a : X N), ∑ i, (G i a - F i a ^ 2) / 2 * ψ a ^ 2) + ∫ (x : X N), W x * ψ x ^ 2
 rw [←integral_add M I]
 --> ⊢ … ≤ ∫ (a : X N), … + W a * ψ a ^ 2
 refine integral_mono_ae (J d p) (M.add I) (w.mono fun x w=>?_)
 --> x : X N
 --> w : ∀ (r : Fin n → ℝ), (∀ (j : Fin n), 0 < r j) → (∀ (j : Fin n), ‖c j x‖ ≤ r j) → ∑ j, z j * gg (b j) (r j) + (∑ j, z j * ff (b j) (r j)) ^ 2 / 2 ≤ W x
 --> ⊢ (fun x => (∑ j, z j / ro d (c j x)) * ψ x ^ 2) x ≤ (fun a => …) x
 dsimp only
 --> ⊢ (∑ j, z j / ro d (c j x)) * ψ x ^ 2 ≤ ∑ i, (G i x - F i x ^ 2) / 2 * ψ x ^ 2 + W x * ψ x ^ 2
 rw [←Finset.sum_mul,←add_mul]; refine mul_le_mul_of_nonneg_right ?_ (sq_nonneg _)
 --> ⊢ ∑ j, z j / ro d (c j x) ≤ ∑ i, (G i x - F i x ^ 2) / 2 + W x
 have w:=w (fun j=>ro d (c j x)) (fun j=>ro0 p _) fun j=>ro1 p _
 --> w : ∑ j, z j * gg (b j) (ro d (c j x)) + (∑ j, z j * ff (b j) (ro d (c j x))) ^ 2 / 2 ≤ W x
 have U:∑k,F k x^2≤(∑j,z j*ff (b j) (ro d (c j x)))^2:=by
  have e k:F k x=(∑j,(z j*hh (b j) (ro d (c j x)))•c j x) k:=by simp [F,mul_assoc]
  simp only [e]; rw [ns]; refine pow_le_pow_left₀ (norm_nonneg _) (norm_sum_le_of_le _ fun j _=>?_) 2
  --> j : Fin n;  x✝ : j ∈ Finset.univ
  --> ⊢ ‖(z j * hh (b j) (ro d (c j x))) • c j x‖ ≤ z j * ff (b j) (ro d (c j x))
  have:=hz j; have:=hb j; have:=ro0 p (c j x)
  --> this✝¹ : 0 ≤ z j;  this✝ : 0 ≤ b j;  this : 0 < ro d (c j x)
  unfold hh ff
  --> ⊢ ‖(z j * (ro d (c j x) + b j * ro d (c j x) ^ 3)⁻¹) • c j x‖ ≤ z j * (1 / (1 + b j * ro d (c j x) ^ 2))
  rw [norm_smul,Real.norm_of_nonneg (by positivity)]
  --> ⊢ z j * (ro d (c j x) + b j * ro d (c j x) ^ 3)⁻¹ * ‖c j x‖ ≤ z j * (1 / (1 + b j * ro d (c j x) ^ 2))
  refine (mul_le_mul_of_nonneg_left (ro1 p _) (by positivity)).trans_eq ?_
  --> ⊢ z j * (ro d (c j x) + b j * ro d (c j x) ^ 3)⁻¹ * ro d (c j x) = z j * (1 / (1 + b j * ro d (c j x) ^ 2))
  field_simp
 have V:∑j,z j/ro d (c j x)≤(∑k,G k x)/2+∑j,z j*gg (b j) (ro d (c j x)):=by
  simp only [G]; rw [Finset.sum_comm,Finset.sum_div,←Finset.sum_add_distrib]
  --> ⊢ ∑ j, z j / ro d (c j x) ≤ ∑ x_1, ((∑ x_2, z x_1 * (hh (b x_1) (ro d (c x_1 x)) - jj (b x_1) (ro d (c x_1 x)) * (c x_1 x).ofLp x_2 ^ 2)) / 2 + z x_1 * gg (b x_1) (ro d (c x_1 x)))
  refine Finset.sum_le_sum fun j _=>?_
  --> j : Fin n;  x✝ : j ∈ Finset.univ
  --> ⊢ z j / ro d (c j x) ≤ (∑ x_1, z j * (hh (b j) (ro d (c j x)) - jj (b j) (ro d (c j x)) * (c j x).ofLp x_1 ^ 2)) / 2 + z j * gg (b j) (ro d (c j x))
  rw [←Finset.mul_sum,Finset.sum_sub_distrib,←Finset.mul_sum,ns]
  --> ⊢ z j / ro d (c j x) ≤ z j * (∑ x_1, hh (b j) (ro d (c j x)) - jj (b j) (ro d (c j x)) * ‖c j x‖ ^ 2) / 2 + z j * gg (b j) (ro d (c j x))
  have:=hz j; have:=hb j; have u:=ro0 p (c j x); have v:=ro1 p (c j x)
  --> this✝ : 0 ≤ z j;  this : 0 ≤ b j;  u : 0 < ro d (c j x);  v : ‖c j x‖ ≤ ro d (c j x)
  generalize ro d (c j x)=r at u v ⊢
  --> r : ℝ;  u : 0 < r;  v : ‖c j x‖ ≤ r
  --> ⊢ z j / r ≤ z j * (∑ x, hh (b j) r - jj (b j) r * ‖c j x‖ ^ 2) / 2 + z j * gg (b j) r
  have:0≤jj (b j) r:=by unfold jj; /-> ⊢ 0 ≤ (1 + 3 * b j * r ^ 2) / ((r + b j * r ^ 3) ^ 2 * r) -/ positivity
  grw [v]
  --> ⊢ z j / r ≤ z j * (∑ x, hh (b j) r - jj (b j) r * r ^ 2) / 2 + z j * gg (b j) r
  apply le_of_eq; simp [hh,jj,gg,ff]; field_simp; /-> ⊢ z j * (1 + r ^ 2 * b j) ^ 2 * 2 = z j * (3 * (1 + r ^ 2 * b j) - (1 + r ^ 2 * 3 * b j) + r ^ 2 * b j * 2 * (1 + r ^ 2 * b j + 1)) -/ ring
 rw [←Finset.sum_div,Finset.sum_sub_distrib]; /-> ⊢ ∑ j, z j / ro d (c j x) ≤ (∑ x_1, G x_1 x - ∑ x_1, F x_1 x ^ 2) / 2 + W x -/ linarith
def Go (W:X N→ℝ):=∀ψ,Te ψ→Integrable fun x=>W x*ψ x^2
lemma gc (a:ℝ):Go fun _:X N=>a:=fun _ h=>h.i continuous_const
lemma Go.add {U V:X N→ℝ} (u:Go U) (v:Go V):Go fun x=>U x+V x:=fun ψ h=>by simpa only [add_mul] using (u ψ h).fun_add (v ψ h)
lemma Go.mul {U:X N→ℝ} (u:Go U) (a:ℝ):Go fun x=>a*U x:=fun ψ h=>by simpa only [mul_assoc] using (u ψ h).const_mul a
lemma gs {n} {s:Finset (Fin n)} {U:Fin n→X N→ℝ} (u:∀j∈s,Go (U j)):Go fun x=>∑j∈s,U j x:=fun ψ h=>by simpa only [Finset.sum_mul] using integrable_finset_sum s fun j m=>u j m ψ h
lemma hyd {ψ:X N→ℝ} (h:Te ψ) {i c} (C:Ce i c) (z:ℝ) (p:0≤z):Integrable (fun x=>z/‖c x‖*ψ x^2) ∧ ∫x,z/‖c x‖*ψ x^2≤(∫x,KK ψ i x)+z^2/2*∫x,ψ x^2:=by
 simpa [integral_const_mul] using master h (fun _:Fin 1=>C) (fun _=>z) (fun _=>0) (fun _=>p) (by simp) (gc (z^2/2) ψ h) (by simp [gg,ff])
lemma Ce.go {i:Fin N} {c} (C:Ce i c):Go fun x=>1/‖c x‖:=fun _ h=>(hyd h C 1 zero_le_one).1
def PP:Fin 5→Space:=![!₂[0,0,-1.468],!₂[2.898,0,1.754],!₂[-2.898,0,1.754],!₂[2.465,0,-2.326],!₂[-2.465,0,-2.326]]
def UU (y:Space):ℝ:=∑j,ZZ j/‖y-PP j‖
lemma U0 (y):0≤UU y:=Finset.sum_nonneg fun j _=>by have:=Z0 j; /-> this : 0 ≤ ZZ j  ⊢ 0 ≤ ↑(ZZ j) / ‖y - PP j‖ -/ positivity
lemma tri (x a b:Space):‖a-b‖≤‖x-a‖+‖x-b‖:=by simpa only [dist_eq_norm] using dist_triangle_left a b x
set_option maxHeartbeats 2000000
lemma dd (k j):DD k j≤‖PP k-PP j‖:=by
 apply le_of_sq_le_sq _ (norm_nonneg _)
 --> ⊢ ↑(DD k j) ^ 2 ≤ ‖PP k - PP j‖ ^ 2
 rw [←ns]; /-> ⊢ ↑(DD k j) ^ 2 ≤ ∑ k_1, (PP k - PP j).ofLp k_1 ^ 2 -/ fin_cases k <;> fin_cases j <;> norm_num [DD,PP,Fin.sum_univ_succ]
lemma one {ψ:X N→ℝ} (h:Te ψ) (i):Integrable (fun x=>UU (x i)*ψ x^2) ∧ ∫x,UU (x i)*ψ x^2≤(∫x,KK ψ i x)+∫x,18.68*ψ x^2:=
 master h (fun j=>ce1 i (PP j)) (ZZ ·) (BB ·) (fun j=>mod_cast Z0 j) (fun j=>mod_cast B0 j) (gc 18.68 ψ h) (.of_forall fun x r p q=>nuc r p fun k j=>by linarith [dd k j,q k,q j,tri (x i) (PP k) (PP j)])
lemma gU (i:Fin N):Go fun x=>UU (x i):=fun _ h=>(one h i).1
def RR (x:X 12):ℝ:=∑i,∑j∈Finset.Iio i,1/‖x i-x j‖
lemma gR:Go RR:=gs fun _ _=>gs fun _ m=>(ce2 (Finset.mem_Iio.1 m).ne).go
lemma gR':Go fun x:X 13=>RR (Fin.init x):=gs fun i _=>gs fun j m=>(ce2 (i:=i.castSucc) (j:=j.castSucc) (by simpa using (Finset.mem_Iio.1 m).ne)).go
def nr:=nuclearRepulsion nuclei
abbrev mol:=molecule 12 6 nuclei
def VV (x:X 12):=RR x+(-25/34)*(∑i,UU (x i))+nr
def AA (x:X 13):ℝ:=∑j:Fin 12,1/‖x (Fin.last 12)-x j.castSucc‖
lemma gA:Go AA:=gs fun j _=>(ce2 (Fin.castSucc_ne_last j)).go
lemma gV:Go VV:=(gR.add ((gs fun i _=>gU i).mul _)).add (gc _)
lemma gV':Go fun x:X 13=>VV (Fin.init x):=(gR'.add ((gs fun (i:Fin 12) _=>gU i.castSucc).mul _)).add (gc _)
lemma ul (a:ℝ) (y):(nuclei.map fun n=>a*n.1/‖y-n.2‖).sum=a*(25/34)*UU y:=by
 simp [nuclei,UU,ZZ,PP,Fin.sum_univ_succ]; /-> ⊢ a * 4 / ‖y - !₂[0, 0, -1.468]‖ + (a * 3 / ‖y - !₂[2.898, 0, 1.754]‖ + (a * 3 / ‖y - !₂[-2.898, 0, 1.754]‖ + (a / ‖y - !₂[2.465, 0, -2.326]‖ + a / ‖y - !₂[-2.465, 0, -2.326]‖))) = a * (25 / 34) * (544 / 100 / ‖y - !₂[0, 0, -1.468]‖ + (408 / 100 / ‖y - !₂[2.898, 0, 1.754]‖ + (408 / 100 / ‖y - !₂[-2.898, 0, 1.754]‖ + (136 / 100 / ‖y - !₂[2.465, 0, -2.326]‖ + 136 / 100 / ‖y - !₂[-2.465, 0, -2.326]‖)))) -/ ring
lemma v12 (x):mol.potential x=VV x:=by
 have:=ul 1; simp only [one_mul] at this
 --> this : ∀ (y : Space), (List.map (fun n => n.1 / ‖y - n.2‖) nuclei).sum = 25 / 34 * UU y
 simp only [molecule,coulomb,this,Finset.sum_sub_distrib,←Finset.mul_sum,VV,RR,nr]; /-> ⊢ ∑ x_1, ∑ j < x_1, 1 / ‖x x_1 - x j‖ - 25 / 34 * ∑ i, UU (x i) + nuclearRepulsion nuclei = ∑ x_1, ∑ j < x_1, 1 / ‖x x_1 - x j‖ + -25 / 34 * ∑ i, UU (x i) + nuclearRepulsion nuclei -/ ring
lemma iio (i:Fin N) (f:Fin N→ℝ):∑j∈Finset.Iio i,f j=∑j,if j < i then f j else 0:=by
 rw [←Finset.sum_filter]; congr 1; ext; simp
lemma v13 (x):particles.potential x=VV (Fin.init x)+25/34*UU (x (Fin.last 12))+(-1)*AA x:=by
 simp only [particles,moving,ul,VV,RR,AA,nr,iio,Fin.init]
 simp only [Fin.sum_univ_castSucc,Fin.sum_univ_zero]
 simp [Fin.last]; ring
lemma en (S:Particles N) (m:∀i,S.mass i=1) {V} (v:∀x,S.potential x=V x) (g:Go V) {ψ} (h:Te ψ):S.energy ψ=(∑i,∫x,KK ψ i x)+∫x,V x*ψ x^2:=by
 rw [←integral_finset_sum _ fun i _=>h.K i,←integral_add (integrable_finset_sum _ fun i _=>h.K i) (g ψ h)]
 --> ⊢ S.energy ψ = ∫ (a : X N), ∑ i, KK ψ i a + V a * ψ a ^ 2
 simp only [Particles.energy,kinetic,m,v,KK,ee,mul_one]
lemma qa {U V ψ:X N→ℝ} (h:Te ψ) (u:Go U) (v:Go V):∫x,(U x+V x)*ψ x^2=(∫x,U x*ψ x^2)+∫x,V x*ψ x^2:=by
 simp only [add_mul]; /-> ⊢ ∫ (x : X N), U x * ψ x ^ 2 + V x * ψ x ^ 2 = (∫ (x : X N), U x * ψ x ^ 2) + ∫ (x : X N), V x * ψ x ^ 2 -/ exact integral_add (u ψ h) (v ψ h)
lemma e12 {ψ} (h:Te ψ):mol.energy ψ=(∑i,∫x,KK ψ i x)+∫x,VV x*ψ x^2:=en mol (fun _=>rfl) v12 gV h
def HH (ψ:X 13→ℝ):=(∑i:Fin 12,∫x,KK ψ i.castSucc x)+∫x:X 13,VV (Fin.init x)*ψ x^2
lemma e13 {ψ} (h:Te ψ):particles.energy ψ=HH ψ+(∫x,KK ψ (Fin.last 12) x)+25/34*(∫x:X 13,UU (x (Fin.last 12))*ψ x^2)-∫x,AA x*ψ x^2:=by
 have g:=(gU (Fin.last 12)).mul (25/34)
 --> g : Go fun x => 25 / 34 * UU (x (Fin.last 12))
 rw [en particles (fun i=>by fin_cases i <;> rfl) v13 ((gV'.add g).add (gA.mul _)) h,qa h (gV'.add g) (gA.mul _),qa h gV' g,Fin.sum_univ_castSucc]
 --> ⊢ ((∑ i, ∫ (x : X 13), KK ψ i.castSucc x) + ∫ (x : X 13), KK ψ (Fin.last 12) x) + (((∫ (x : X 13), VV (Fin.init x) * ψ x ^ 2) + ∫ (x : X 13), 25 / 34 * UU (x (Fin.last 12)) * ψ x ^ 2) + ∫ (x : X 13), -1 * AA x * ψ x ^ 2) = …
 simp only [mul_assoc,integral_const_mul,HH]; /-> ⊢ … + ((… + 25 / 34 * ∫ (a : X 13), UU (a (Fin.last 12)) * ψ a ^ 2) + -1 * ∫ (a : X 13), AA a * ψ a ^ 2) = ((((∑ i, ∫ (x : X 13), KK ψ i.castSucc x) + ∫ (x : X 13), VV (Fin.init x) * ψ x ^ 2) + ∫ (x : X 13), KK ψ (Fin.last 12) x) + …) - ∫ (x : X 13), AA x * ψ x ^ 2 -/ ring
lemma qv {R ψ:X N→ℝ} (h:Te ψ) (r:Go R) (e:Fin 12→Fin N):∫x,(R x+(-25/34)*(∑i,UU (x (e i)))+nr)*ψ x^2=(∫x,R x*ψ x^2)+(-25/34)*(∑i,∫x:X N,UU (x (e i))*ψ x^2)+nr*∫x,ψ x^2:=by
 have g:=(gs (s:=.univ) fun i _=>gU (e i)).mul (-25/34)
 --> g : Go fun x => -25 / 34 * ∑ j, UU (x (e j))
 rw [qa h (r.add g) (gc _),qa h r g,←integral_finset_sum _ fun i _=>gU (e i) ψ h]
 --> ⊢ ((∫ (x : X N), R x * ψ x ^ 2) + ∫ (x : X N), (-25 / 34 * ∑ j, UU (x (e j))) * ψ x ^ 2) + ∫ (x : X N), nr * ψ x ^ 2 = (∫ (x : X N), R x * ψ x ^ 2) + -25 / 34 * ∫ (a : X N), ∑ i, (fun x => UU (x (e i))) a * ψ a ^ 2 ∂volume + nr * ∫ (x : X N), ψ x ^ 2
 simp only [mul_assoc,integral_const_mul,Finset.sum_mul]
lemma te {S:Particles N} {ψ} (h:S.IsState ψ):Te ψ:=⟨h.1,h.2.1⟩
lemma low {ψ} (h:mol.IsState ψ):mol.groundEnergy≤ mol.energy ψ:=by
 refine csInf_le ⟨nr-1000,?_⟩ ⟨ψ,h,rfl⟩
 rintro _ ⟨ψ,s,rfl⟩
 have h:=te s
 have A:=Finset.sum_le_sum (s:=.univ) fun i _=>(one h i).2
 have B:0≤∑i,∫x,KK ψ i x:=by unfold KK; positivity
 have C:0≤∫x,RR x*ψ x^2:=by unfold RR; positivity
 simp [Finset.sum_add_distrib,integral_const_mul,s.2.2.2] at A
 rw [e12 h]; unfold VV; rw [qv h gR fun i=>i,s.2.2.2]; linarith
lemma st {ψ} (h:Te ψ) (p:mol.Allowed ψ) {a:ℝ} (n:a^2*∫x,ψ x^2=1):mol.IsState fun x=>a*ψ x:=
 ⟨(h.mul a).s,(h.mul a).c,fun i j u v x=>by simp [p i j u v x],by simpa only [mul_pow,integral_const_mul]⟩
lemma hom {ψ} (h:Te ψ) (p:mol.Allowed ψ):∫x,mol.groundEnergy*ψ x^2≤ mol.energy ψ:=by
 by_cases! z:∀x,ψ x=0
 --> z : ∀ (x : Fin 12 → Space), ψ x = 0
 · rw [e12 h,funext z]; /-> ⊢ ∫ (x : Fin 12 → Space), mol.groundEnergy * (fun x => 0) x ^ 2 ≤ (∑ i, ∫ (x : X 12), KK (fun x => 0) i x) + ∫ (x : X 12), VV x * (fun x => 0) x ^ 2 -/ simp [KK]
 --> z : ∃ x, ψ x ≠ 0
 obtain ⟨y,z⟩:=z
 --> y : Fin 12 → Space;  z : ψ y ≠ 0
 obtain ⟨a,n⟩:=h.nrm z
 --> a : ℝ;  n : a ^ 2 * ∫ (x : Fin 12 → Space), ψ x ^ 2 = 1
 have A:=low (st h p n)
 --> A : mol.groundEnergy ≤ mol.energy fun x => a * ψ x
 have B:mol.energy (fun x=>a*ψ x)=a^2*mol.energy ψ:=by
  rw [e12 h,e12 (h.mul a)]
  --> ⊢ (∑ i, ∫ (x : X 12), KK (fun x => a * ψ x) i x) + ∫ (x : X 12), VV x * (a * ψ x) ^ 2 = a ^ 2 * ((∑ i, ∫ (x : X 12), KK ψ i x) + ∫ (x : X 12), VV x * ψ x ^ 2)
  simp only [KK,fun x=>((h.d x).const_mul a).fderiv,ContinuousLinearMap.smul_apply,smul_eq_mul,mul_pow,mul_div_assoc,←Finset.mul_sum,mul_left_comm (VV _),integral_const_mul,mul_add]
 rw [integral_const_mul]
 --> ⊢ mol.groundEnergy * ∫ (a : Fin 12 → Space), ψ a ^ 2 ≤ mol.energy ψ
 refine (mul_le_mul_of_nonneg_right A (by positivity)).trans_eq ?_
 --> ⊢ (mol.energy fun x => a * ψ x) * ∫ (a : Fin 12 → Space), ψ a ^ 2 = mol.energy ψ
 rw [B,mul_right_comm,n,one_mul]
lemma ex:∃ψ,mol.IsState ψ:=by
 let P (i:Fin 12):Space:=EuclideanSpace.single 0 (i.val:ℝ)
 have B (i:Fin 12):=exists_contDiff_tsupport_subset (n:=⊤) (x:=P i) ((Set.toFinite (P '' {j|j≠i})).isClosed.compl_mem_nhds (by
  --> i : Fin 12  ⊢ P i ∉ P '' {j | j ≠ i}
  rintro ⟨j,a,b⟩; /-> j : Fin 12;  a : j ∈ {j | j ≠ i};  b : P j = P i  ⊢ False -/ exact a (Fin.ext (by simpa [P] using congrArg (fun y:Space=>y 0) b))))
 --> B : ∀ (i : Fin 12), ∃ f, tsupport f ⊆ (P '' {j | j ≠ i})ᶜ ∧ HasCompactSupport f ∧ ContDiff ℝ (↑⊤) f ∧ Set.range f ⊆ Set.Icc 0 1 ∧ f (P i) = 1
 choose f a b c _ d using B
 --> f : Fin 12 → Space → ℝ;  a : ∀ (i : Fin 12), tsupport (f i) ⊆ (P '' {j | j ≠ i})ᶜ
 --> b : ∀ (i : Fin 12), HasCompactSupport (f i);  c : ∀ (i : Fin 12), ContDiff ℝ (↑⊤) (f i)
 --> h✝ : ∀ (i : Fin 12), Set.range (f i) ⊆ Set.Icc 0 1;  d : ∀ (i : Fin 12), f i (P i) = 1
 let M (x:X 12):Matrix (Fin 12) (Fin 12) ℝ:=.of fun i j=>f j (x i)
 have h:Te fun x=>(M x).det:=by
  constructor
  --> ⊢ ContDiff ℝ ↑⊤ fun x => (M x).det
  · simp only [Matrix.det_apply']
    --> ⊢ ContDiff ℝ ↑⊤ fun x => ∑ σ, ↑↑(Equiv.Perm.sign σ) * ∏ i, M x (σ i) i
    exact ContDiff.sum fun s _=>contDiff_const.mul (contDiff_prod fun i _=>(c i).comp (contDiff_apply ℝ Space (s i)))
  --> ⊢ HasCompactSupport fun x => (M x).det
  · refine HasCompactSupport.intro (isCompact_univ_pi fun _=>isCompact_iUnion b) fun x n=>?_
    --> x : X 12;  n : x ∉ Set.univ.pi fun x => ⋃ i, tsupport (f i)  ⊢ (M x).det = 0
    simp only [Set.mem_univ_pi,Set.mem_iUnion,not_forall,not_exists] at n
    --> n : ∃ x_1, ∀ (x_2 : Fin 12), x x_1 ∉ tsupport (f x_2)
    obtain ⟨i,n⟩:=n
    --> i : Fin 12;  n : ∀ (x_1 : Fin 12), x i ∉ tsupport (f x_1)
    exact Matrix.det_eq_zero_of_row_eq_zero i fun j=>image_eq_zero_of_notMem_tsupport (f:=f j) (n j)
 have e:M P=1:=by
  ext i j; rw [Matrix.one_apply]; split_ifs with q
  --> i j : Fin 12;  q : i = j  ⊢ M P i j = 1
  · subst q; /-> ⊢ M P i i = 1 -/ exact d i
  --> i j : Fin 12;  q : ¬i = j  ⊢ M P i j = 0
  · exact image_eq_zero_of_notMem_tsupport (f:=f j) fun m=>a j m ⟨i,q,rfl⟩
 obtain ⟨t,n⟩:=h.nrm (y:=P) (by simp [e])
 --> t : ℝ;  n : t ^ 2 * ∫ (x : X 12), (M x).det ^ 2 = 1
 refine ⟨_,st h (fun i j u _ x=>?_) n⟩
 --> i j : Fin 12;  u : i ≠ j;  x✝ : ↑i < 6 ↔ ↑j < 6;  x : Fin 12 → Space
 --> ⊢ (fun x => (M x).det) (x ∘ ⇑(Equiv.swap i j)) = -(fun x => (M x).det) x
 refine (Matrix.det_permute (Equiv.swap i j) (M x)).trans ?_
 --> ⊢ ↑↑(Equiv.Perm.sign (Equiv.swap i j)) * (M x).det = -(fun x => (M x).det) x
 simp [u]
lemma lim0 {a b c d:ℝ} (h:∀s>0,a≤b+s^2*c+s*d):a≤b:=by
 have:Continuous fun s:ℝ=>b+s^2*c+s*d:=by fun_prop
 simpa using ge_of_tendsto (this.continuousWithinAt (s:=Set.Ioi 0) (x:=0)) (eventually_nhdsWithin_of_forall h)
lemma enr:mol.groundEnergy≤nr := …  -- left out, as it's proved elsewhere
def sn (y:Space) (x:X 12):X 13:=Fin.snoc x y
@[simp] lemma sn1 (y x) (i:Fin 12):sn y x i.castSucc=x i:=by simp [sn]
@[simp] lemma sn2 (y x):sn y x 12=y:=rfl
@[simp] lemma sn3 (y x):Fin.init (sn y x)=x:=by simp [sn]
def eq13:Space×X 12≃ᵐX 13:=(MeasurableEquiv.piFinSuccAbove (fun _=>Space) (Fin.last 12)).symm
lemma eqa (p):eq13 p=sn p.1 p.2:=Fin.insertNth_last' _ _
lemma mp:MeasurePreserving eq13 (volume.prod volume) volume:=(volume_preserving_piFinSuccAbove (fun _=>Space) (Fin.last 12)).symm
lemma fub {f:X 13→ℝ} (h:Integrable f):Integrable (fun y=>∫x,f (sn y x)) ∧ ∫x,f x=∫y,∫x,f (sn y x):=by
 have I:=mp.integrable_comp_of_integrable h
 rw [←mp.integral_comp']; simp only [Function.comp_def,eqa] at I ⊢
 exact ⟨I.integral_prod_left,integral_prod _ I⟩
lemma prd {f:X 13→ℝ} (a:Space→ℝ) (b:X 12→ℝ) (h:∀y x,f (sn y x)=a y*b x):∫x,f x=(∫y,a y)*∫x,b x:=by
 rw [←mp.integral_comp']; simp only [eqa,h]; /-> ⊢ ∫ (x : Space × X 12), a x.1 * b x.2 ∂volume.prod volume = (∫ (y : Space), a y) * ∫ (x : X 12), b x -/ exact integral_prod_mul a b
def lab:Fin 13→ℕ:=![0,0,0,0,0,0,1,1,1,1,1,1,2]
lemma l1:∀i j:Fin 12,lab i.castSucc=lab j.castSucc↔(i.val<6↔j.val<6):=by decide
lemma l2:∀i j,i≠j→lab i=lab j→∃a b:Fin 12,i=a.castSucc ∧ j=b.castSucc:=by decide
lemma sw (y x) (i j:Fin 12):sn y x∘Equiv.swap i.castSucc j.castSucc=sn y (x∘Equiv.swap i j):=by
 funext k; refine Fin.lastCases ?_ (fun k=>?_) k
 · rw [Function.comp_apply,Equiv.swap_apply_of_ne_of_ne (Fin.castSucc_ne_last i).symm (Fin.castSucc_ne_last j).symm]; rfl
 · simp [(Fin.castSucc_injective 12).swap_apply]
@[simp] lemma n12:∀i:Fin 12,i.castSucc≠12:=by decide
lemma slice {ψ} (s:particles.IsState ψ):mol.groundEnergy≤HH ψ:=by
 have h:=te s
 --> h : Te ψ
 let L:X 12→L[ℝ]X 13:=.pi (Fin.lastCases 0 fun i=>.proj i)
 have La x:L x=sn 0 x:=by
  funext k; refine Fin.lastCases ?_ (fun k=>?_) k
  --> k : Fin 13  ⊢ L x (Fin.last 12) = sn 0 x (Fin.last 12)
  · simp only [L,ContinuousLinearMap.pi_apply,Fin.lastCases_last]; /-> ⊢ 0 x = sn 0 x (Fin.last 12) -/ rfl
  --> k✝ : Fin 13;  k : Fin 12  ⊢ L x k.castSucc = sn 0 x k.castSucc
  · simp [L]
 have e y:sn y=fun x=>L x+sn y 0:=by
  funext x k; /-> x : X 12;  k : Fin 13  ⊢ sn y x k = (L x + sn y 0) k -/ refine Fin.lastCases ?_ (fun k=>?_) k <;> simp [La]
 have Le i k:L (ee i k)=ee i.castSucc k:=by
  funext j; /-> j : Fin 13  ⊢ L (ee i k) j = ee i.castSucc k j -/ refine Fin.lastCases ?_ (fun j=>?_) j <;> simp [La,ee,Pi.single_apply,(n12 i).symm]
 have A y:∫x,mol.groundEnergy*ψ (sn y x)^2≤(∑i:Fin 12,∫x,KK ψ i.castSucc (sn y x))+∫x,VV (Fin.init (sn y x))*ψ (sn y x)^2:=by
  have t:Te fun x=>ψ (sn y x):=⟨h.s.comp (by rw [e]; fun_prop),HasCompactSupport.intro (IsCompact.image h.c (f:=fun x:X 13=>Fin.init x) (by fun_prop)) fun x n=>image_eq_zero_of_notMem_tsupport (f:=ψ) fun m=>n ⟨_,m,sn3 y x⟩⟩
  have d x:fderiv ℝ (fun x=>ψ (sn y x)) x=(fderiv ℝ ψ (sn y x)).comp L:=((h.d _).comp x (by rw [e]; exact L.hasFDerivAt.add_const _:HasFDerivAt (sn y) L x)).fderiv
  have:=hom t fun i j u v x=>by
   --> i j : Fin 12;  u : i ≠ j;  v : ↑i < 6 ↔ ↑j < 6;  x : Fin 12 → Space
   --> ⊢ ψ (sn y (x ∘ ⇑(Equiv.swap i j))) = -ψ (sn y x)
   simpa [sw] using s.2.2.1 i.castSucc j.castSucc (by simpa) ((l1 i j).2 v) (sn y x)
  --> this : ∫ (x : Fin 12 → Space), mol.groundEnergy * ψ (sn y x) ^ 2 ≤ mol.energy fun x => ψ (sn y x)
  simpa only [e12 t,KK,d,ContinuousLinearMap.comp_apply,Le,sn3] using this
 have a:=fub (gc mol.groundEnergy ψ h); have b (i:Fin 12):=fub (h.K i.castSucc); have c:=fub (gV' ψ h)
 --> a : Integrable (fun y => ∫ (x : X 12), (fun x => mol.groundEnergy) (sn y x) * ψ (sn y x) ^ 2) volume ∧ ∫ (x : X 13), (fun x => mol.groundEnergy) x * ψ x ^ 2 = ∫ (y : Space) (x : X 12), (fun x => mol.groundEnergy) (sn y x) * ψ (sn y x) ^ 2
 --> b : ∀ (i : Fin 12), Integrable (fun y => ∫ (x : X 12), KK ψ i.castSucc (sn y x)) volume ∧ ∫ (x : X 13), KK ψ i.castSucc x = ∫ (y : Space) (x : X 12), KK ψ i.castSucc (sn y x)
 --> c : Integrable (fun y => ∫ (x : X 12), (fun x => VV (Fin.init x)) (sn y x) * ψ (sn y x) ^ 2) volume ∧ ∫ (x : X 13), (fun x => VV (Fin.init x)) x * ψ x ^ 2 = ∫ (y : Space) (x : X 12), (fun x => VV (Fin.init x)) (sn y x) * ψ (sn y x) ^ 2
 have I:=integrable_finset_sum .univ fun i _=>(b i).1
 --> I : Integrable (fun a => ∑ i, ∫ (x : X 12), KK ψ i.castSucc (sn a x)) volume
 have B:=integral_mono a.1 (I.fun_add c.1) A
 --> B : ∫ (x : Space) (x_1 : X 12), (fun x => mol.groundEnergy) (sn x x_1) * ψ (sn x x_1) ^ 2 ≤ ∫ (x : Space), (∑ i, ∫ (x_1 : X 12), KK ψ i.castSucc (sn x x_1)) + ∫ (x_1 : X 12), (fun x => VV (Fin.init x)) (sn x x_1) * ψ (sn x x_1) ^ 2
 rw [integral_add I c.1,integral_finset_sum _ fun i _=>(b i).1,←a.2,←c.2,integral_const_mul,s.2.2.2,mul_one] at B
 --> B : mol.groundEnergy ≤ (∑ i, ∫ (a : Space) (x : X 12), KK ψ i.castSucc (sn a x)) + ∫ (x : X 13), (fun x => VV (Fin.init x)) x * ψ x ^ 2
 simpa only [HH,fun i=>(b i).2] using B
lemma ps (r:Fin 12→ℝ):∑j,0.736*gg (21/2) (r j)+(∑j,0.736*ff (21/2) (r j))^2/2=12.15+0.187*∑i,∑j∈Finset.Iio i,(pp (r i) (r j)-12.15)/12.342:=by
 simp only [iio]; simp only [Fin.sum_univ_castSucc,Fin.sum_univ_zero]; simp [Fin.last,pp]; ring
lemma upper {ψ} (s:particles.IsState ψ):mol.groundEnergy-51.42000≤particles.energy ψ:=by
 have h:=te s
 --> h : Te ψ
 have n:=s.2.2.2
 --> n : ∫ (x : Fin 13 → Space), ψ x ^ 2 = 1
 have A:=Finset.sum_le_sum (s:=.univ) fun (i:Fin 12) _=>(one h i.castSucc).2
 --> A : ∑ i, ∫ (x : X 13), UU (x i.castSucc) * ψ x ^ 2 ≤ ∑ i, ((∫ (x : X 13), KK ψ i.castSucc x) + ∫ (x : X 13), 18.68 * ψ x ^ 2)
 have b (i:Fin 12):=hyd h (ce2 (Fin.castSucc_ne_last i).symm) (16/3) (by norm_num)
 --> b : ∀ (i : Fin 12), Integrable (fun x => 16 / 3 / ‖x i.castSucc - x (Fin.last 12)‖ * ψ x ^ 2) volume ∧ ∫ (x : X 13), 16 / 3 / ‖x i.castSucc - x (Fin.last 12)‖ * ψ x ^ 2 ≤ (∫ (x : X 13), KK ψ i.castSucc x) + (16 / 3) ^ 2 / 2 * ∫ (x : X 13), ψ x ^ 2
 have B:=Finset.sum_le_sum (s:=.univ) fun i _=>(b i).2
 --> B : ∑ i, ∫ (x : X 13), 16 / 3 / ‖x i.castSucc - x (Fin.last 12)‖ * ψ x ^ 2 ≤ ∑ i, ((∫ (x : X 13), KK ψ i.castSucc x) + (16 / 3) ^ 2 / 2 * ∫ (x : X 13), ψ x ^ 2)
 have C:=(master h (fun j:Fin 12=>ce2 (Fin.castSucc_ne_last j)) (fun _=>0.736) (fun _=>21/2) (by norm_num) (by norm_num) ((gc 12.15).add (gR'.mul 0.187) ψ h) (by
  --> ⊢ ∀ᵐ (x : X 13), ∀ (r : Fin 12 → ℝ), (∀ (j : Fin 12), 0 < r j) → (∀ (j : Fin 12), ‖x (Fin.last 12) - x j.castSucc‖ ≤ r j) → ∑ j, 0.736 * gg (21 / 2) (r j) + (∑ j, 0.736 * ff (21 / 2) (r j)) ^ 2 / 2 ≤ 12.15 + 0.187 * RR (Fin.init x)
  have:∀ᵐx:X 13,∀i j,j≠i→x i-x j≠0:=by
   simp only [ae_all_iff]; /-> ⊢ ∀ (i i_1 : Fin 13), i_1 ≠ i → ∀ᵐ (a : X 13), a i - a i_1 ≠ 0 -/ exact fun i j u=>(ce2 u).ne
  filter_upwards [this] with x z r p q
  --> x : X 13;  z : ∀ (i j : Fin 13), j ≠ i → x i - x j ≠ 0;  r : Fin 12 → ℝ;  p : ∀ (j : Fin 12), 0 < r j
  --> q : ∀ (j : Fin 12), ‖x (Fin.last 12) - x j.castSucc‖ ≤ r j
  rw [ps,RR]; gcongr _+_*∑i,∑j∈ _, ?_ with i _ j m
  --> i : Fin 12;  a✝ : i ∈ Finset.univ;  j : Fin 12;  m : j ∈ Finset.Iio i
  --> ⊢ (pp (r i) (r j) - 12.15) / 12.342 ≤ 1 / ‖Fin.init x i - Fin.init x j‖
  have u:=norm_pos_iff.2 (z i.castSucc j.castSucc (by simpa using (Finset.mem_Iio.1 m).ne))
  --> u : 0 < ‖x i.castSucc - x j.castSucc‖
  refine le_trans ?_ (one_div_le_one_div_of_le u ((tri _ _ _).trans (add_le_add (q i) (q j))))
  --> ⊢ (pp (r i) (r j) - 12.15) / 12.342 ≤ 1 / (r i + r j)
  have:=pair (p i) (p j)
  --> this : pp (r i) (r j) - 12.342 / (r i + r j) ≤ 12.15
  rw [div_le_iff₀ (by norm_num),one_div_mul_eq_div]; linarith)).2
 --> C : ∫ (x : X 13), (∑ j, 0.736 / ‖x (Fin.last 12) - x j.castSucc‖) * ψ x ^ 2 ≤ (∫ (x : X 13), KK ψ (Fin.last 12) x) + ∫ (x : X 13), (12.15 + 0.187 * RR (Fin.init x)) * ψ x ^ 2
 have e (z:ℝ) (x:X 13):∑j:Fin 12,z/‖x (Fin.last 12)-x j.castSucc‖=z*AA x:=by simp only [AA,Finset.mul_sum,mul_one_div]
 have e' (z:ℝ) (x:X 13):∑j:Fin 12,z/‖x j.castSucc-x (Fin.last 12)‖=z*AA x:=by simp only [←e,norm_sub_rev]
 rw [←integral_finset_sum _ fun i _=>(b i).1] at B
 --> B : ∫ (a : X 13), ∑ i, 16 / 3 / ‖a i.castSucc - a (Fin.last 12)‖ * ψ a ^ 2 ≤ …
 rw [qa h (gc _) (gR'.mul _)] at C
 --> C : … ≤ … + ((∫ (x : X 13), 12.15 * ψ x ^ 2) + ∫ (x : X 13), 0.187 * RR (Fin.init x) * ψ x ^ 2)
 simp only [←Finset.sum_mul,e,e',mul_assoc,integral_const_mul,n,Finset.sum_add_distrib,Finset.sum_const,Finset.card_fin,nsmul_eq_mul,Nat.cast_ofNat] at A B C
 --> A : ∑ i, ∫ (x : X 13), UU (x i.castSucc) * ψ x ^ 2 ≤ (∑ x, ∫ (x_1 : X 13), KK ψ x.castSucc x_1) + 12 * (18.68 * 1)
 --> B : 16 / 3 * ∫ (a : X 13), AA a * ψ a ^ 2 ≤ (∑ x, ∫ (x_1 : X 13), KK ψ x.castSucc x_1) + 12 * ((16 / 3) ^ 2 / 2 * 1)
 --> C : 0.736 * ∫ (a : X 13), AA a * ψ a ^ 2 ≤ … + (12.15 * 1 + 0.187 * ∫ (a : X 13), RR (Fin.init a) * ψ a ^ 2)
 have D:∫x:X 13,VV (Fin.init x)*ψ x^2=_:=qv h gR' Fin.castSucc
 --> D : ∫ (x : X 13), VV (Fin.init x) * ψ x ^ 2 = ((∫ (x : X 13), RR (Fin.init x) * ψ x ^ 2) + -25 / 34 * ∑ i, ∫ (x : X 13), UU (x i.castSucc) * ψ x ^ 2) + nr * ∫ (x : X 13), ψ x ^ 2
 have F:0≤∫x:X 13,UU (x (Fin.last 12))*ψ x^2:=integral_nonneg fun x=>mul_nonneg (U0 _) (sq_nonneg _)
 have G:=slice s
 --> G : mol.groundEnergy ≤ HH ψ
 rw [n] at D; rw [e13 h]; unfold HH at *; /-> D : … = … + nr * 1;  G : mol.groundEnergy ≤ (∑ i, ∫ (x : X 13), KK ψ i.castSucc x) + ∫ (x : X 13), VV (Fin.init x) * ψ x ^ 2  ⊢ mol.groundEnergy - 51.42000 ≤ ((((∑ i, ∫ (x : X 13), KK ψ i.castSucc x) + ∫ (x : X 13), VV (Fin.init x) * ψ x ^ 2) + ∫ (x : X 13), KK ψ (Fin.last 12) x) + 25 / 34 * ∫ (x : X 13), UU (x (Fin.last 12)) * ψ x ^ 2) - ∫ (x : X 13), AA x * ψ x ^ 2 -/ linarith [enr]
def k1 (f:Space→ℝ) (y:Space):=∑k,fderiv ℝ f y (EuclideanSpace.single k 1)^2/2
lemma tens {ψ} (s:mol.IsState ψ) {f:Space→ℝ} (t:Te f) (n:∫y,f y^2=1):∃φ,particles.IsState φ ∧ (∫x,KK φ (Fin.last 12) x)=(∫y,k1 f y) ∧ particles.energy φ≤ mol.energy ψ+(∫y,k1 f y)+25/34*∫x:X 13,UU (x (Fin.last 12))*φ x^2:=by
 have h:=te s
 --> h : Te ψ
 let L:X 13→L[ℝ]X 12:=.pi fun i=>.proj i.castSucc
 let M:X 13→L[ℝ]Space:=.proj 12
 let φ (x:X 13):=f (x 12)*ψ (Fin.init x)
 have e y x:φ (sn y x)=f y*ψ x:=by simp [φ]
 have su (z:X 13):∃y x,sn y x=z:=⟨_,_,Fin.snoc_init_self z⟩
 have T:Te φ:=⟨(t.s.comp M.contDiff).mul (h.s.comp L.contDiff),HasCompactSupport.intro ((IsCompact.prod t.c h.c).image (f:=fun p=>sn p.1 p.2) (by unfold sn; fun_prop)) fun z m=>by
  --> z : X 13;  m : z ∉ (fun p => sn p.1 p.2) '' tsupport f ×ˢ tsupport ψ  ⊢ φ z = 0
  obtain ⟨y,x,rfl⟩:=su z
  --> y : Space;  x : X 12;  m : sn y x ∉ (fun p => sn p.1 p.2) '' tsupport f ×ˢ tsupport ψ
  --> ⊢ φ (sn y x) = 0
  rw [e]; by_contra q
  --> q : ¬f y * ψ x = 0  ⊢ False
  exact m ⟨(y,x),⟨subset_tsupport _ (left_ne_zero_of_mul q),subset_tsupport _ (right_ne_zero_of_mul q)⟩,rfl⟩⟩
 have d z v:fderiv ℝ φ z v=f (z 12)*fderiv ℝ ψ (Fin.init z) (L v)+ψ (Fin.init z)*fderiv ℝ f (z 12) (v 12):=
  congrArg (· v) (((t.d _).comp z M.hasFDerivAt).mul ((h.d _).comp z L.hasFDerivAt)).fderiv
 have a (i:Fin 12) k:L (ee i.castSucc k)=ee i k ∧ ee i.castSucc k 12=0:=⟨by funext j; simp [L,ee,Pi.single_apply],by simp [ee]⟩
 have b k:L (ee (Fin.last 12) k)=0 ∧ ee (Fin.last 12) k 12=EuclideanSpace.single k 1:=⟨by funext j; simp [L,ee],by simp [ee]⟩
 refine ⟨φ,⟨T.s,T.c,fun i j u v z=>?_,?_⟩,?_⟩
 --> i j : Fin 13;  u : i ≠ j
 --> v : ![0, 0, 0, 0, 0, 0, 1, 1, 1, 1, 1, 1, 2] i = ![0, 0, 0, 0, 0, 0, 1, 1, 1, 1, 1, 1, 2] j
 --> z : Fin 13 → Space
 --> ⊢ φ (z ∘ ⇑(Equiv.swap i j)) = if ![0, 0, 0, 0, 0, 0, 1, 1, 1, 1, 1, 1, 2] i ∈ [] then φ z else -φ z
 · obtain ⟨i,j,rfl,rfl⟩:=l2 i j u v
   --> i j : Fin 12;  u : i.castSucc ≠ j.castSucc
   --> v : ![0, 0, 0, 0, 0, 0, 1, 1, 1, 1, 1, 1, 2] i.castSucc = ![0, 0, 0, 0, 0, 0, 1, 1, 1, 1, 1, 1, 2] j.castSucc
   --> ⊢ φ (z ∘ ⇑(Equiv.swap i.castSucc j.castSucc)) = if … i.castSucc ∈ [] then φ z else -φ z
   obtain ⟨y,x,rfl⟩:=su z
   --> y : Space;  x : X 12
   --> ⊢ φ (sn y x ∘ ⇑(Equiv.swap i.castSucc j.castSucc)) = if … then φ (sn y x) else -φ (sn y x)
   simp [sw,e,s.2.2.1 i j (by simpa using u) ((l1 i j).1 v) x]
 --> ⊢ ∫ (x : Fin 13 → Space), φ x ^ 2 = 1
 · rw [prd (f ·^2) (ψ ·^2) (by simp [e,mul_pow]),n,s.2.2.2,mul_one]
 --> ⊢ ∫ (x : X 13), KK φ (Fin.last 12) x = ∫ (y : Space), k1 f y ∧ particles.energy φ ≤ (mol.energy ψ + ∫ (y : Space), k1 f y) + 25 / 34 * ∫ (x : X 13), UU (x (Fin.last 12)) * φ x ^ 2
 have A (i:Fin 12):=prd (f:=KK φ i.castSucc) (f ·^2) (KK ψ i) fun y x=>by simp only [KK,d,a,sn2,sn3,map_zero,Fin.sum_univ_three]; /-> i : Fin 12;  y : Space;  x : X 12  ⊢ (f y * (fderiv ℝ ψ x) (ee i 0) + ψ x * 0) ^ 2 / 2 + (f y * (fderiv ℝ ψ x) (ee i 1) + ψ x * 0) ^ 2 / 2 + (f y * (fderiv ℝ ψ x) (ee i 2) + ψ x * 0) ^ 2 / 2 = f y ^ 2 * ((fderiv ℝ ψ x) (ee i 0) ^ 2 / 2 + (fderiv ℝ ψ x) (ee i 1) ^ 2 / 2 + (fderiv ℝ ψ x) (ee i 2) ^ 2 / 2) -/ ring
 --> A : ∀ (i : Fin 12), ∫ (x : X 13), KK φ i.castSucc x = (∫ (y : Space), f y ^ 2) * ∫ (x : X 12), KK ψ i x
 have B:=prd (f:=KK φ (Fin.last 12)) (k1 f) (ψ ·^2) fun y x=>by simp only [KK,k1,d,b,sn2,sn3,map_zero,Fin.sum_univ_three]; /-> y : Space;  x : X 12  ⊢ (f y * 0 + ψ x * (fderiv ℝ f y) (EuclideanSpace.single 0 1)) ^ 2 / 2 + (f y * 0 + ψ x * (fderiv ℝ f y) (EuclideanSpace.single 1 1)) ^ 2 / 2 + (f y * 0 + ψ x * (fderiv ℝ f y) (EuclideanSpace.single 2 1)) ^ 2 / 2 = ((fderiv ℝ f y) (EuclideanSpace.single 0 1) ^ 2 / 2 + (fderiv ℝ f y) (EuclideanSpace.single 1 1) ^ 2 / 2 + (fderiv ℝ f y) (EuclideanSpace.single 2 1) ^ 2 / 2) * ψ x ^ 2 -/ ring
 --> B : ∫ (x : X 13), KK φ (Fin.last 12) x = (∫ (y : Space), k1 f y) * ∫ (x : X 12), ψ x ^ 2
 have C:=prd (f:=fun x=>VV (Fin.init x)*φ x^2) (f ·^2) (fun x=>VV x*ψ x^2) fun y x=>by simp [e]; /-> y : Space;  x : X 12  ⊢ VV x * (f y * ψ x) ^ 2 = f y ^ 2 * (VV x * ψ x ^ 2) -/ ring
 --> C : ∫ (x : X 13), VV (Fin.init x) * φ x ^ 2 = (∫ (y : Space), f y ^ 2) * ∫ (x : X 12), VV x * ψ x ^ 2
 have D:=prd (f:=fun x=>UU (x (Fin.last 12))*φ x^2) (fun y=>UU y*f y^2) (ψ ·^2) fun y x=>by simp [e]; /-> y : Space;  x : X 12  ⊢ UU y * (f y * ψ x) ^ 2 = UU y * f y ^ 2 * ψ x ^ 2 -/ ring
 --> D : ∫ (x : X 13), UU (x (Fin.last 12)) * φ x ^ 2 = (∫ (y : Space), UU y * f y ^ 2) * ∫ (x : X 12), ψ x ^ 2
 have F:0≤∫x,AA x*φ x^2:=by unfold AA; /-> ⊢ 0 ≤ ∫ (x : X 13), (∑ j, 1 / ‖x (Fin.last 12) - x j.castSucc‖) * φ x ^ 2 -/ positivity
 rw [e13 T,e12 h]; simp only [HH,A,B,C,D,n,s.2.2.2,one_mul,mul_one,true_and]; /-> ⊢ ((((∑ x, ∫ (x_1 : X 12), KK ψ x x_1) + ∫ (x : X 12), VV x * ψ x ^ 2) + ∫ (y : Space), k1 f y) + 25 / 34 * ∫ (y : Space), UU y * f y ^ 2) - ∫ (x : X 13), AA x * φ x ^ 2 ≤ (((∑ x, ∫ (x_1 : X 12), KK ψ x x_1) + ∫ (x : X 12), VV x * ψ x ^ 2) + ∫ (y : Space), k1 f y) + 25 / 34 * ∫ (y : Space), UU y * f y ^ 2 -/ linarith
lemma bump:∃f:Space→ℝ,Te f ∧ ∫y,f y^2=1:=by
 obtain ⟨f,_,b,c,_,d⟩:=exists_contDiff_tsupport_subset (n:=⊤) (x:=(0:Space)) univ_mem
 --> f : Space → ℝ;  left✝¹ : tsupport f ⊆ Set.univ;  b : HasCompactSupport f;  c : ContDiff ℝ (↑⊤) f
 --> left✝ : Set.range f ⊆ Set.Icc 0 1;  d : f 0 = 1
 have t:Te f:=⟨c,b⟩
 obtain ⟨a,n⟩:=t.nrm (y:=0) (by simp [d])
 --> a : ℝ;  n : a ^ 2 * ∫ (x : Space), f x ^ 2 = 1
 exact ⟨_,t.mul a,by simpa only [mul_pow,integral_const_mul]⟩
theorem main : Facts → Claim (0) ∧ ¬Claim (51.420001) := by
 intro _
 --> a✝ : Facts
 obtain ⟨f,t,n⟩:=bump
 --> f : Space → ℝ;  t : Te f;  n : ∫ (y : Space), f y ^ 2 = 1
 obtain ⟨ψ,h⟩:=ex
 --> ψ : (Fin 12 → Space) → ℝ;  h : mol.IsState ψ
 unfold Claim quantity
 --> ⊢ 0 ≤ (molecule 12 6 nuclei).groundEnergy - particles.groundEnergy ∧ ¬51.420001 ≤ (molecule 12 6 nuclei).groundEnergy - particles.groundEnergy
 constructor
 --> ⊢ 0 ≤ (molecule 12 6 nuclei).groundEnergy - particles.groundEnergy
 · refine sub_nonneg.2 (le_csInf ⟨_,ψ,h,rfl⟩ ?_)
   --> ⊢ ∀ b ∈ (molecule 12 6 nuclei).energy '' {ψ | (molecule 12 6 nuclei).IsState ψ}, particles.groundEnergy ≤ b
   rintro _ ⟨ψ,h,rfl⟩
   --> h✝ : mol.IsState ψ✝;  h : ψ ∈ {ψ | (molecule 12 6 nuclei).IsState ψ}
   --> ⊢ particles.groundEnergy ≤ (molecule 12 6 nuclei).energy ψ
   refine lim0 (c:=∫y,k1 f y) (d:=25/34*∑j,(ZZ j:ℝ)*((∫y,k1 f y)+1/2)) fun s p=>?_
   --> s : ℝ;  p : s > 0
   --> ⊢ particles.groundEnergy ≤ ((molecule 12 6 nuclei).energy ψ + s ^ 2 * ∫ (y : Space), k1 f y) + s * (25 / 34 * ∑ j, ↑(ZZ j) * ((∫ (y : Space), k1 f y) + 1 / 2))
   obtain ⟨a,g,e,u,d,I⟩:=t.dil p
   --> a : ℝ;  g : Space → ℝ;  e : ∀ (x : Space), g x = a * f (s • x);  u : Te g
   --> d : ∀ (x v : Space), (fderiv ℝ g x) v = a * s * (fderiv ℝ f (s • x)) v
   --> I : ∀ (W : Space → ℝ), ∫ (x : Space), a ^ 2 * W (s • x) = ∫ (x : Space), W x
   have m:∫y,g y^2=1:=by simp only [e,mul_pow]; /-> ⊢ ∫ (y : Space), a ^ 2 * f (s • y) ^ 2 = 1 -/ exact (I (f ·^2)).trans n
   have B:∫y,k1 g y=s^2*∫y,k1 f y:=by
    rw [←I (k1 f),←integral_const_mul]; congr 1; ext x; simp only [k1,d,Fin.sum_univ_three]; /-> x : Space  ⊢ (a * s * (fderiv ℝ f (s • x)) (EuclideanSpace.single 0 1)) ^ 2 / 2 + (a * s * (fderiv ℝ f (s • x)) (EuclideanSpace.single 1 1)) ^ 2 / 2 + (a * s * (fderiv ℝ f (s • x)) (EuclideanSpace.single 2 1)) ^ 2 / 2 = s ^ 2 * (a ^ 2 * ((fderiv ℝ f (s • x)) (EuclideanSpace.single 0 1) ^ 2 / 2 + (fderiv ℝ f (s • x)) (EuclideanSpace.single 1 1) ^ 2 / 2 + (fderiv ℝ f (s • x)) (EuclideanSpace.single 2 1) ^ 2 / 2)) -/ ring
   obtain ⟨φ,S,K,E⟩:=tens h u m
   --> φ : (Fin 13 → Space) → ℝ;  S : particles.IsState φ
   --> K : ∫ (x : X 13), KK φ (Fin.last 12) x = ∫ (y : Space), k1 g y
   --> E : particles.energy φ ≤ (mol.energy ψ + ∫ (y : Space), k1 g y) + 25 / 34 * ∫ (x : X 13), UU (x (Fin.last 12)) * φ x ^ 2
   have A:particles.groundEnergy≤particles.energy φ:=csInf_le ⟨_,by rintro _ ⟨χ,c,rfl⟩; exact upper c⟩ ⟨φ,S,rfl⟩
   have C:∫x:X 13,UU (x (Fin.last 12))*φ x^2≤ s*∑j,(ZZ j:ℝ)*((∫y,k1 f y)+1/2):=by
    simp only [UU,Finset.sum_mul]
    --> ⊢ ∫ (x : X 13), ∑ i, ↑(ZZ i) / ‖x (Fin.last 12) - PP i‖ * φ x ^ 2 ≤ …
    rw [integral_finset_sum _ fun j _=>(hyd (te S) (ce1 _ (PP j)) (ZZ j) (mod_cast Z0 j)).1,Finset.mul_sum]
    --> ⊢ ∑ i, ∫ (a : X 13), ↑(ZZ i) / ‖a (Fin.last 12) - PP i‖ * φ a ^ 2 ≤ ∑ i, s * (↑(ZZ i) * ((∫ (y : Space), k1 f y) + 1 / 2))
    refine Finset.sum_le_sum fun j _=>?_
    --> j : Fin 5;  x✝ : j ∈ Finset.univ
    --> ⊢ ∫ (a : X 13), ↑(ZZ j) / ‖a (Fin.last 12) - PP j‖ * φ a ^ 2 ≤ s * (↑(ZZ j) * ((∫ (y : Space), k1 f y) + 1 / 2))
    have H:=(hyd (te S) (ce1 (Fin.last 12) (PP j)) s p.le).2
    --> H : ∫ (x : X 13), s / ‖x (Fin.last 12) - PP j‖ * φ x ^ 2 ≤ (∫ (x : X 13), KK φ (Fin.last 12) x) + s ^ 2 / 2 * ∫ (x : X 13), φ x ^ 2
    rw [K,B,S.2.2.2] at H
    --> H : ∫ (x : X 13), s / ‖x (Fin.last 12) - PP j‖ * φ x ^ 2 ≤ (s ^ 2 * ∫ (y : Space), k1 f y) + s ^ 2 / 2 * 1
    simp only [div_eq_mul_inv,mul_assoc,integral_const_mul] at H ⊢
    --> H : s * ∫ (a : X 13), ‖a (Fin.last 12) - PP j‖⁻¹ * φ a ^ 2 ≤ (s ^ 2 * ∫ (y : Space), k1 f y) + s ^ 2 * (2⁻¹ * 1)
    --> ⊢ ↑(ZZ j) * ∫ (a : X 13), ‖a (Fin.last 12) - PP j‖⁻¹ * φ a ^ 2 ≤ s * (↑(ZZ j) * ((∫ (y : Space), k1 f y) + 1 * 2⁻¹))
    rw [mul_left_comm s]
    --> ⊢ … ≤ ↑(ZZ j) * (s * ((∫ (y : Space), k1 f y) + 1 * 2⁻¹))
    exact mul_le_mul_of_nonneg_left (le_of_mul_le_mul_left (by linarith) p) (mod_cast Z0 j)
   change _≤ mol.energy ψ+_+_
   --> ⊢ particles.groundEnergy ≤ (mol.energy ψ + s ^ 2 * ∫ (y : Space), k1 f y) + …
   linarith
 --> ⊢ ¬51.420001 ≤ (molecule 12 6 nuclei).groundEnergy - particles.groundEnergy
 · obtain ⟨φ,S,_⟩:=tens h t n
   --> φ : (Fin 13 → Space) → ℝ;  S : particles.IsState φ
   --> right✝ : ∫ (x : X 13), KK φ (Fin.last 12) x = ∫ (y : Space), k1 f y ∧ particles.energy φ ≤ (mol.energy ψ + ∫ (y : Space), k1 f y) + 25 / 34 * ∫ (x : X 13), UU (x (Fin.last 12)) * φ x ^ 2
   have:(molecule 12 6 nuclei).groundEnergy-51.42000≤particles.groundEnergy:=le_csInf ⟨_,φ,S,rfl⟩ (by rintro _ ⟨χ,c,rfl⟩; /-> χ : (Fin 13 → Space) → ℝ;  c : χ ∈ {ψ | particles.IsState ψ}  ⊢ (molecule 12 6 nuclei).groundEnergy - 51.42000 ≤ particles.energy χ -/ exact upper c)
   linarith
```
